# Entropy of crossing-free straight-line graphs on the square grid: bounds proved in Lean

## Problem

Take an L by L square array of points. Let N(L) be the number of sets of straight segments between them, of any lengths and directions, in which no segment passes through a third point and no two segments cross. Segments may share an end. The number is the entropy per point: the limit of log N(L) / L², with the natural logarithm.

## Result

The exact value is between 3.267266 and 3.28006641. The gap is 0.39% of its size. This result is probabilistic: some of the numerical facts use random numbers, and the proof shows that the chance of a false bound passing is at most 10⁻⁹.

## The claim in Lean 4

```lean
import Mathlib

namespace Problem

noncomputable section

abbrev Site := ℤ × ℤ

def square (L : ℕ) : Finset Site := Finset.Ico (0 : ℤ) L ×ˢ Finset.Ico (0 : ℤ) L

def point (x : Site) : ℝ × ℝ := (x.1, x.2)

/-- The straight line from `x` to `y`, without its ends. -/
def line (x y : Site) : Set (ℝ × ℝ) := openSegment ℝ (point x) (point y)

/-- No edge passes through a site or meets another edge, except at its ends. -/
def Plane {L : ℕ} (G : SimpleGraph (square L)) : Prop :=
  ∀ a b : square L, G.Adj a b → (∀ x : Site, point x ∉ line a b) ∧
    ∀ c d : square L, G.Adj c d → s(a, b) ≠ s(c, d) → Disjoint (line a b) (line c d)

def count (L : ℕ) : ℕ := Nat.card {G : SimpleGraph (square L) // Plane G}

end

end Problem

noncomputable def value : ℝ :=
  Filter.limsup (fun L : ℕ => Real.log (Problem.count L) / (L : ℝ) ^ 2) Filter.atTop

def Lower (b : ℝ) : Prop := b ≤ value

def Upper (b : ℝ) : Prop := value ≤ b
```

## Numerical facts for the lower bound

The proof assumes some finite numerical facts, as the proposition `Facts`, with their definitions in the namespace `Numerics`. They were checked in ball arithmetic by a generated program, which isn't shown.

Some assertions are random. `Passes d` says that those hold for a draw `d` of independent uniform numbers, whose law is `Chance.law`. Of them, `Facts` says only that they hold with probability above 10⁻⁹.

## Proof for the lower bound

Comments that start with `-->` or `/->` are Lean's own output: what is new in the first goal and its hypotheses before the next tactic, apart from very long entries. In them, … is a subterm that hasn't changed since that goal or hypothesis was last shown.

```lean
section -- Geo.Det


abbrev Pt := ℤ × ℤ

def dt (u v : Pt) : ℤ := u.1 * v.2 - u.2 * v.1

/-- Advance, merge, split. -/
inductive Mv | A | M | S deriving DecidableEq, Inhabited

instance : Fintype Mv := ⟨{.A, .M, .S}, fun x => by cases x <;> decide⟩

def Mv.rev : Mv → Mv | .A => .A | .M => .S | .S => .M

@[simp] theorem Mv.rev_rev (m : Mv) : m.rev.rev = m := by cases m <;> rfl

end

section -- Geo.Basic


def ar (p q r : Pt) : ℤ := (q.1 - p.1) * (r.2 - p.2) - (q.2 - p.2) * (r.1 - p.1)
def Prim (p q : Pt) := ∃ r, ar p q r = 1
def Cross (p q r s : Pt) := ar p q r < 0 ∧ 0 < ar p q s ∧ ar r s q < 0 ∧ 0 < ar r s p
def Box (n : ℕ) (p : Pt) := 0 ≤ p.1 ∧ p.1 ≤ n ∧ 0 ≤ p.2 ∧ p.2 ≤ n
abbrev Same (p q r s : Pt) := r = p ∧ s = q ∨ r = q ∧ s = p
abbrev Gph := Pt → Pt → Prop

structure Gr (n : ℕ) (T : Gph) : Prop where
  symm {p q} : T p q → T q p
  box {p q} : T p q → Box n p
  prim {p q} : T p q → Prim p q
  nc {p q r s} : T p q → T r s → ¬Cross p q r s

section
variable {a b c p q r s z : Pt} {n : ℕ} {T : Gph}

theorem Gr.box' (g : Gr n T) (h : T p q) : Box n q := g.box (g.symm h)
theorem ar_rot (h : ar a b c = 1) : ar b c a = 1 := by unfold ar at *; /-> h : (b.1 - a.1) * (c.2 - a.2) - (b.2 - a.2) * (c.1 - a.1) = 1  ⊢ (c.1 - b.1) * (a.2 - b.2) - (c.2 - b.2) * (a.1 - b.1) = 1 -/ linarith
theorem Prim.symm : Prim p q → Prim q p | ⟨r, h⟩ => ⟨p + q - r, by simp [ar] at *; /-> h : (q.1 - p.1) * (r.2 - p.2) - (q.2 - p.2) * (r.1 - p.1) = 1  ⊢ (p.1 - q.1) * (p.2 + q.2 - r.2 - q.2) - (p.2 - q.2) * (p.1 + q.1 - r.1 - q.1) = 1 -/ linarith⟩
theorem Cross.rot (h : Cross p q r s) : Cross r s q p := by unfold Cross ar at *; refine ⟨?_, ?_, ?_, ?_⟩ <;> linarith
theorem Cross.rev (h : Cross p q r s) : Cross q p s r := h.rot.rot

theorem coords (h : ar a b c = 1) : ∃ X Y A B C : Pt → ℤ, X a = 0 ∧ Y a = 0 ∧ X b = 1 ∧ Y b = 0 ∧ X c = 0 ∧ Y c = 1 ∧
    (∀ p q r, ar p q r = (X q - X p) * (Y r - Y p) - (Y q - Y p) * (X r - X p)) ∧
    (∀ p q r, X (p + q - r) = X p + X q - X r ∧ Y (p + q - r) = Y p + Y q - Y r) ∧
    (∀ p t, dt p t = A t * X p + B t * Y p + C t) ∧ ∀ p q, p = q ↔ X p = X q ∧ Y p = Y q := by
  have k (p t) : dt p t = dt (b - a) t * ar a p c + dt (c - a) t * ar a b p + dt a t := by
    linear_combination (norm := (simp [ar, dt]; ring)) (dt a t - dt p t) * h
  refine ⟨(ar a · c), ar a b, _, _, _, by simp [ar], by simp [ar], h, by grind [ar], by grind [ar], h, fun p q r => ?_,
    by simp [ar]; grind, k, fun p q => ⟨by grind, fun e => ?_⟩⟩
  --> p q r : Pt
  --> ⊢ ar p q r = ((fun x => ar a x c) q - (fun x => ar a x c) p) * (ar a b r - ar a b p) - (ar a b q - ar a b p) * ((fun x => ar a x c) r - (fun x => ar a x c) p)
  · linear_combination (norm := (simp only [ar]; ring)) -ar p q r * h
  --> p q : Pt;  e : (fun x => ar a x c) p = (fun x => ar a x c) q ∧ ar a b p = ar a b q  ⊢ p = q
  have (t : Pt) : dt p t = dt q t := by simp only [k p, k q, e]
  ext
  --> ⊢ p.1 = q.1
  exacts [by simpa [dt] using this (0, 1), by simpa [dt] using this (1, 0)]

set_option hygiene false in
macro "frame" h:term : tactic => `(tactic| (
  obtain ⟨X, Y, A, B, C, E⟩ := coords $h
  simp only [Cross, Same, E, sub_zero, zero_sub, sub_self, mul_zero, zero_mul, mul_one, one_mul, add_zero, zero_add, neg_mul, mul_neg,
    add_lt_add_iff_right, add_le_add_iff_right] at * <;> try clear E))

theorem unit_of {x y : ℤ} (h : x * y = 1) : x = 1 ∨ x = -1 := Int.eq_one_or_neg_one_of_mul_eq_one h

theorem exit (h : ar a b c = 1) (k : Cross a b r s) (p : Prim r s) : Cross a c r s ∨ Cross c b r s ∨ s = c := by
  obtain ⟨z, p⟩ := p
  --> z : Pt;  p : ar r s z = 1
  obtain ⟨k1, k2, k3, k4⟩ := k
  --> k1 : ar a b r < 0;  k2 : 0 < ar a b s;  k3 : ar r s b < 0;  k4 : 0 < ar r s a
  rcases lt_trichotomy (ar r s c) 0 with e | e | e
  --> e : ar r s c < 0
  · have : 0 < ar a c s := by frame h; by_contra! w; /-> X Y A B C : Pt → ℤ;  h : True;  p : (X s - X r) * (Y z - Y r) - (Y s - Y r) * (X z - X r) = 1;  k1 : Y r < 0;  k2 : 0 < Y s;  k3 : -((X s - X r) * Y r) - (Y s - Y r) * (1 - X r) < 0;  k4 : 0 < -((X s - X r) * Y r) - -((Y s - Y r) * X r);  e : (X s - X r) * (1 - Y r) - -((Y s - Y r) * X r) < 0;  w : -X s ≤ 0  ⊢ False -/ nlinarith [mul_nonpos_of_nonpos_of_nonneg w (neg_nonneg.2 k1.le)]
    exact .inl ⟨by frame h; nlinarith, this, e, k4⟩
  --> e : ar r s c = 0
  · right; right
    --> ⊢ s = c
    frame h
    --> X Y A B C : Pt → ℤ;  h : True;  p : (X s - X r) * (Y z - Y r) - (Y s - Y r) * (X z - X r) = 1
    --> k1 : Y r < 0;  k2 : 0 < Y s;  k3 : -((X s - X r) * Y r) - (Y s - Y r) * (1 - X r) < 0
    --> k4 : 0 < -((X s - X r) * Y r) - -((Y s - Y r) * X r)
    --> e : (X s - X r) * (1 - Y r) - -((Y s - Y r) * X r) = 0  ⊢ X s = 0 ∧ Y s = 1
    have : Y s - Y r ∣ Y s - 1 := ⟨X s * (Y z - 1) - (Y s - 1) * X z, by linear_combination (1 - Y s) * p + (Y s - Y z) * e⟩
    have := Int.eq_zero_of_dvd_of_nonneg_of_lt (by omega) (by omega) this
    --> this : Y s - 1 = 0
    rw [show Y s = 1 by omega] at e ⊢
    --> e : (X s - X r) * (1 - Y r) - -((1 - Y r) * X r) = 0  ⊢ X s = 0 ∧ 1 = 1
    exact ⟨by nlinarith only [e, k1], rfl⟩
  --> e : 0 < ar r s c
  · have : 0 < ar c b s := by frame h; by_contra! w; /-> X Y A B C : Pt → ℤ;  h : True;  p : (X s - X r) * (Y z - Y r) - (Y s - Y r) * (X z - X r) = 1;  k1 : Y r < 0;  k2 : 0 < Y s;  k3 : -((X s - X r) * Y r) - (Y s - Y r) * (1 - X r) < 0;  k4 : 0 < -((X s - X r) * Y r) - -((Y s - Y r) * X r);  e : 0 < (X s - X r) * (1 - Y r) - -((Y s - Y r) * X r);  w : Y s - 1 - -X s ≤ 0  ⊢ False -/ nlinarith [mul_nonpos_of_nonpos_of_nonneg w (neg_nonneg.2 k1.le)]
    exact .inr (.inl ⟨by frame h; nlinarith, this, k3, e⟩)

theorem Prim.same (k : Prim r s) (h : ar p q c = 1) (a : ar p q r = 0) (b : ar p q s = 0)
    (u : 0 < ar p r c ∨ 0 < ar p s c) (v : ar p r c < 1 ∨ ar p s c < 1) : Same p q r s := by
  obtain ⟨z, k⟩ := k
  --> z : Pt;  k : ar r s z = 1
  frame h
  --> X Y A B C : Pt → ℤ;  h : True;  a : Y r = 0;  b : Y s = 0;  u : 0 < X r ∨ 0 < X s
  --> v : X r < 1 ∨ X s < 1;  k : (X s - X r) * (Y z - Y r) - (Y s - Y r) * (X z - X r) = 1
  --> ⊢ (X r = 0 ∧ Y r = 0) ∧ X s = 1 ∧ Y s = 0 ∨ (X r = 1 ∧ Y r = 0) ∧ X s = 0 ∧ Y s = 0
  simp [a, b] at k
  --> k : (X s - X r) * Y z = 1
  have := unit_of k; /-> this : X s - X r = 1 ∨ X s - X r = -1 -/ omega

theorem Box.hull (ha : Box n a) (hb : Box n b) (hc : Box n c) (h : 0 < ar a b c ∧ 0 ≤ ar z b c ∧ 0 ≤ ar a z c ∧ 0 ≤ ar a b z) : Box n z := by
  obtain ⟨h, u, v, w⟩ := h
  --> h : 0 < ar a b c;  u : 0 ≤ ar z b c;  v : 0 ≤ ar a z c;  w : 0 ≤ ar a b z
  have (t : Pt) (k : ℤ) (x : 0 ≤ k + dt a t) (y : 0 ≤ k + dt b t) (z' : 0 ≤ k + dt c t) : 0 ≤ k + dt z t := by
    refine nonneg_of_mul_nonneg_right ?_ h
    --> ⊢ 0 ≤ ar a b c * (k + dt z t)
    have := add_nonneg (add_nonneg (mul_nonneg u x) (mul_nonneg v y)) (mul_nonneg w z')
    --> this : 0 ≤ ar z b c * (k + dt a t) + ar a z c * (k + dt b t) + ar a b z * (k + dt c t)
    unfold ar dt at *; linarith
  have p := this (0, 1) 0; have q := this (0, -1) n; have r := this (-1, 0) 0; have s := this (1, 0) n
  --> p : 0 ≤ 0 + dt a (0, 1) → 0 ≤ 0 + dt b (0, 1) → 0 ≤ 0 + dt c (0, 1) → 0 ≤ 0 + dt z (0, 1)
  --> q : 0 ≤ ↑n + dt a (0, -1) → 0 ≤ ↑n + dt b (0, -1) → 0 ≤ ↑n + dt c (0, -1) → 0 ≤ ↑n + dt z (0, -1)
  --> r : 0 ≤ 0 + dt a (-1, 0) → 0 ≤ 0 + dt b (-1, 0) → 0 ≤ 0 + dt c (-1, 0) → 0 ≤ 0 + dt z (-1, 0)
  --> s : 0 ≤ ↑n + dt a (1, 0) → 0 ≤ ↑n + dt b (1, 0) → 0 ≤ ↑n + dt c (1, 0) → 0 ≤ ↑n + dt z (1, 0)
  simp only [dt, Box] at *; omega

open Problem

theorem mem_line {x} : x ∈ line p q ↔ ∃ t : ℝ, 0 < t ∧ t < 1 ∧ p.1 + t * (q.1 - p.1) = x.1 ∧ p.2 + t * (q.2 - p.2) = x.2 := by
  simp [line, openSegment_eq_image', point, Prod.ext_iff, and_assoc]

theorem prim_iff : (∀ x, point x ∉ line p q) ↔ Prim p q := by
  simp only [mem_line, point]
  --> ⊢ (∀ (x : Site), ¬∃ t, 0 < t ∧ t < 1 ∧ ↑p.1 + t * (↑q.1 - ↑p.1) = ↑x.1 ∧ ↑p.2 + t * (↑q.2 - ↑p.2) = ↑x.2) ↔ Prim p q
  constructor
  --> ⊢ … → Prim p q
  · intro h
    --> h : ∀ (x : Site), ¬∃ t, 0 < t ∧ t < 1 ∧ ↑p.1 + t * (↑q.1 - ↑p.1) = ↑x.1 ∧ ↑p.2 + t * (↑q.2 - ↑p.2) = ↑x.2
    obtain ⟨a, ha⟩ := Int.gcd_dvd_left (q.1 - p.1) (q.2 - p.2)
    --> a : ℤ;  ha : q.1 - p.1 = ↑((q.1 - p.1).gcd (q.2 - p.2)) * a
    obtain ⟨b, hb⟩ := Int.gcd_dvd_right (q.1 - p.1) (q.2 - p.2)
    --> b : ℤ;  hb : q.2 - p.2 = ↑((q.1 - p.1).gcd (q.2 - p.2)) * b
    have e := Int.gcd_eq_gcd_ab (q.1 - p.1) (q.2 - p.2)
    --> e : ↑((q.1 - p.1).gcd (q.2 - p.2)) = (q.1 - p.1) * (q.1 - p.1).gcdA (q.2 - p.2) + (q.2 - p.2) * (q.1 - p.1).gcdB (q.2 - p.2)
    generalize Int.gcd _ _ = g, Int.gcdA _ _ = x, Int.gcdB _ _ = y at *
    --> g : ℕ;  x y : ℤ;  ha : q.1 - p.1 = ↑g * a;  hb : q.2 - p.2 = ↑g * b
    --> e : ↑g = (q.1 - p.1) * x + (q.2 - p.2) * y
    rify at ha hb
    --> ha : ↑q.1 - ↑p.1 = ↑g * ↑a;  hb : ↑q.2 - ↑p.2 = ↑g * ↑b
    obtain rfl | rfl | k : g = 0 ∨ g = 1 ∨ 1 < (g : ℝ) := by norm_cast; /-> ⊢ g = 0 ∨ g = 1 ∨ 1 < g -/ omega
    · exact (h p ⟨1 / 2, by norm_num [ha, hb]⟩).elim
    · exact ⟨p + (-y, x), by simpa [ar] using e.symm⟩
    · refine (h (p + (a, b)) ⟨g⁻¹, by positivity, inv_lt_one_of_one_lt₀ k, ?_⟩).elim
      --> ⊢ ↑p.1 + (↑g)⁻¹ * (↑q.1 - ↑p.1) = ↑(p + (a, b)).1 ∧ ↑p.2 + (↑g)⁻¹ * (↑q.2 - ↑p.2) = ↑(p + (a, b)).2
      simp [ha, hb]; /-> ⊢ (↑g)⁻¹ * (↑g * ↑a) = ↑a ∧ (↑g)⁻¹ * (↑g * ↑b) = ↑b -/ grind
  --> ⊢ Prim p q → ∀ (x : Site), …
  · rintro ⟨r, h⟩ x ⟨t, a, b, c, d⟩
    --> r : Pt;  h : ar p q r = 1;  x : Site;  t : ℝ;  a : 0 < t;  b : t < 1
    --> c : ↑p.1 + t * (↑q.1 - ↑p.1) = ↑x.1;  d : ↑p.2 + t * (↑q.2 - ↑p.2) = ↑x.2  ⊢ False
    obtain rfl : t = ar p x r := by unfold ar at *; rify at h ⊢; /-> h : (↑q.1 - ↑p.1) * (↑r.2 - ↑p.2) - (↑q.2 - ↑p.2) * (↑r.1 - ↑p.1) = 1  ⊢ t = (↑x.1 - ↑p.1) * (↑r.2 - ↑p.2) - (↑x.2 - ↑p.2) * (↑r.1 - ↑p.1) -/ grind
    norm_cast at a b; /-> a : 0 < ar p x r;  b : ar p x r < 1 -/ omega

theorem Cross.meet (h : Cross p q r s) : ¬Disjoint (line p q) (line r s) := by
  unfold Cross at h; rify at h
  --> h : ↑(ar p q r) < 0 ∧ 0 < ↑(ar p q s) ∧ ↑(ar r s q) < 0 ∧ 0 < ↑(ar r s p)
  have d : 0 < (ar p q s - ar p q r : ℝ) := by linarith
  have e : (ar p q s - ar p q r : ℝ) = ar r s p - ar r s q := by simp [ar]; /-> ⊢ (↑q.1 - ↑p.1) * (↑s.2 - ↑p.2) - (↑q.2 - ↑p.2) * (↑s.1 - ↑p.1) - ((↑q.1 - ↑p.1) * (↑r.2 - ↑p.2) - (↑q.2 - ↑p.2) * (↑r.1 - ↑p.1)) = (↑s.1 - ↑r.1) * (↑p.2 - ↑r.2) - (↑s.2 - ↑r.2) * (↑p.1 - ↑r.1) - ((↑s.1 - ↑r.1) * (↑q.2 - ↑r.2) - (↑s.2 - ↑r.2) * (↑q.1 - ↑r.1)) -/ ring
  refine Set.not_disjoint_iff.2 ⟨(_, _), mem_line.2 ⟨_, div_pos h.2.2.2 d, ?_, rfl, rfl⟩, mem_line.2 ⟨_, div_pos (neg_pos.2 h.1) d, ?_, ?_, ?_⟩⟩
  --> ⊢ ↑(ar r s p) / (↑(ar p q s) - ↑(ar p q r)) < 1
  iterate 2 rw [div_lt_one d]; linarith
  --> ⊢ ↑r.1 + -↑(ar p q r) / (↑(ar p q s) - ↑(ar p q r)) * (↑s.1 - ↑r.1) = (↑p.1 + ↑(ar r s p) / (↑(ar p q s) - ↑(ar p q r)) * (↑q.1 - ↑p.1), ↑p.2 + ↑(ar r s p) / (↑(ar p q s) - ↑(ar p q r)) * (↑q.2 - ↑p.2)).1
  all_goals field_simp; simp [ar]; ring

theorem meet_cross (a : Prim p q) (b : Prim r s) (h : ¬Disjoint (line p q) (line r s)) : Cross p q r s ∨ Same p q r s ∨ Cross p q s r := by
  simp only [Set.not_disjoint_iff, mem_line] at h
  --> h : ∃ x, (∃ t, 0 < t ∧ t < 1 ∧ ↑p.1 + t * (↑q.1 - ↑p.1) = x.1 ∧ ↑p.2 + t * (↑q.2 - ↑p.2) = x.2) ∧ ∃ t, 0 < t ∧ t < 1 ∧ ↑r.1 + t * (↑s.1 - ↑r.1) = x.1 ∧ ↑r.2 + t * (↑s.2 - ↑r.2) = x.2
  obtain ⟨x, ⟨t, t0, t1, e1, e2⟩, u, u0, u1, e3, e4⟩ := h
  --> x : ℝ × ℝ;  t : ℝ;  t0 : 0 < t;  t1 : t < 1;  e1 : ↑p.1 + t * (↑q.1 - ↑p.1) = x.1
  --> e2 : ↑p.2 + t * (↑q.2 - ↑p.2) = x.2;  u : ℝ;  u0 : 0 < u;  u1 : u < 1
  --> e3 : ↑r.1 + u * (↑s.1 - ↑r.1) = x.1;  e4 : ↑r.2 + u * (↑s.2 - ↑r.2) = x.2
  have k (a b) : ar a b p + t * (ar a b q - ar a b p) = ar a b r + u * (ar a b s - ar a b r) := by
    simp [ar]; /-> ⊢ (↑b.1 - ↑a.1) * (↑p.2 - ↑a.2) - (↑b.2 - ↑a.2) * (↑p.1 - ↑a.1) + t * ((↑b.1 - ↑a.1) * (↑q.2 - ↑a.2) - (↑b.2 - ↑a.2) * (↑q.1 - ↑a.1) - ((↑b.1 - ↑a.1) * (↑p.2 - ↑a.2) - (↑b.2 - ↑a.2) * (↑p.1 - ↑a.1))) = (↑b.1 - ↑a.1) * (↑r.2 - ↑a.2) - (↑b.2 - ↑a.2) * (↑r.1 - ↑a.1) + u * ((↑b.1 - ↑a.1) * (↑s.2 - ↑a.2) - (↑b.2 - ↑a.2) * (↑s.1 - ↑a.1) - ((↑b.1 - ↑a.1) * (↑r.2 - ↑a.2) - (↑b.2 - ↑a.2) * (↑r.1 - ↑a.1))) -/ linear_combination (b.1 - a.1 : ℝ) * (e2 - e4) - (b.2 - a.2 : ℝ) * (e1 - e3)
  have z (a b c) : ar a b a = 0 ∧ ar a b b = 0 ∧ ar s r c = -ar r s c := by grind [ar]
  have f := k p q; have g := k r s
  --> f : ↑(ar p q p) + t * (↑(ar p q q) - ↑(ar p q p)) = ↑(ar p q r) + u * (↑(ar p q s) - ↑(ar p q r))
  --> g : ↑(ar r s p) + t * (↑(ar r s q) - ↑(ar r s p)) = ↑(ar r s r) + u * (↑(ar r s s) - ↑(ar r s r))
  simp only [z _ _ 0, Int.cast_zero] at f g
  --> f : 0 + t * (0 - 0) = ↑(ar p q r) + u * (↑(ar p q s) - ↑(ar p q r))
  --> g : ↑(ar r s p) + t * (↑(ar r s q) - ↑(ar r s p)) = 0 + u * (0 - 0)
  have e : (ar p q s - ar p q r : ℝ) = ar r s p - ar r s q := by simp [ar]; ring
  clear e1 e2 e3 e4
  refine (lt_trichotomy (ar p q r : ℝ) (ar p q s)).imp3 ?_ ?_ ?_ <;> intro d
  swap
  --> d : ↑(ar p q r) = ↑(ar p q s)  ⊢ Same p q r s
  · obtain ⟨c, a⟩ := a
    --> c : Pt;  a : ar p q c = 1
    have y (z) : ar c p z = ar p z c := by grind [ar]
    have := k c p
    --> this : ↑(ar c p p) + t * (↑(ar c p q) - ↑(ar c p p)) = ↑(ar c p r) + u * (↑(ar c p s) - ↑(ar c p r))
    simp only [y, a, show ar p p c = 0 by simp [ar]] at this
    --> this : ↑0 + t * (↑1 - ↑0) = ↑(ar p r c) + u * (↑(ar p s c) - ↑(ar p r c))
    simp [d] at f this
    --> f : 0 = ↑(ar p q s);  this : t = ↑(ar p r c) + u * (↑(ar p s c) - ↑(ar p r c))
    refine b.same a (by rify; linarith) (by rify; linarith) ?_ ?_ <;> rify <;> by_contra! w <;> nlinarith only [w.1, w.2, this, t0, t1, u0, u1]
  --> d : ↑(ar p q r) < ↑(ar p q s)  ⊢ Cross p q r s
  all_goals simp only [Cross, z 0 0]; rify; refine ⟨?_, ?_, ?_, ?_⟩ <;> nlinarith

end

section
open Problem

def grEquiv (n : ℕ) : {G : SimpleGraph (square (n + 1)) // Plane G} ≃ {T // Gr n T} :=
  have m {p} : p ∈ square (n + 1) ↔ Box n p := by simp [square, Box]; /-> ⊢ (0 ≤ p.1 ∧ p.1 ≤ ↑n) ∧ 0 ≤ p.2 ∧ p.2 ≤ ↑n ↔ 0 ≤ p.1 ∧ p.1 ≤ ↑n ∧ 0 ≤ p.2 ∧ p.2 ≤ ↑n -/ omega
  { toFun G := ⟨fun p q => ∃ a b, G.1.Adj ⟨p, a⟩ ⟨q, b⟩, fun ⟨a, b, h⟩ => ⟨b, a, h.symm⟩, fun h => m.1 h.fst,
      fun ⟨_, _, h⟩ => prim_iff.1 (G.2 _ _ h).1, fun ⟨_, _, h⟩ ⟨_, _, k⟩ c => c.meet ((G.2 _ _ h).2 _ _ k (by simp; /-> ⊢ (p✝ = r✝ → ¬q✝ = s✝) ∧ (p✝ = s✝ → ¬q✝ = r✝) -/ grind [Cross, ar]))⟩
    invFun T := ⟨.fromRel fun a b => T.1 a b, fun a b h =>
      have h := h.2.elim id T.2.symm
      ⟨prim_iff.2 (T.2.prim h), fun c d k e => by
        --> ⊢ Disjoint (line ↑a ↑b) (line ↑c ↑d)
        have k := k.2.elim id T.2.symm
        --> k : (fun a b => ↑T ↑a ↑b) c d
        by_contra w
        --> w : ¬Disjoint (line ↑a ↑b) (line ↑c ↑d)  ⊢ False
        rcases meet_cross (T.2.prim h) (T.2.prim k) w with w | w | w
        --> w : Cross ↑a ↑b ↑c ↑d
        exacts [T.2.nc h k w, e (by simp; grind), T.2.nc h (T.2.symm k) w]⟩⟩
    left_inv G := by ext a b; /-> a b : ↥(square (n + 1))  ⊢ (↑((fun T => ⟨SimpleGraph.fromRel fun a b => ↑T ↑a ↑b, ⋯⟩) ((fun G => ⟨fun p q => ∃ (a : p ∈ square (n + 1)) (b : q ∈ square (n + 1)), (↑G).Adj ⟨p, a⟩ ⟨q, b⟩, ⋯⟩) G))).Adj a b ↔ (↑G).Adj a b -/ simpa [G.1.adj_comm b] using SimpleGraph.Adj.ne
    right_inv T := by
      --> ⊢ (fun G => ⟨fun p q => ∃ (a : p ∈ square (n + 1)) (b : q ∈ square (n + 1)), (↑G).Adj ⟨p, a⟩ ⟨q, b⟩, ⋯⟩) ((fun T => ⟨SimpleGraph.fromRel fun a b => ↑T ↑a ↑b, ⋯⟩) T) = T
      ext p q
      --> p q : Pt  ⊢ ↑(… …) p q ↔ ↑T p q
      refine ⟨fun ⟨_, _, h⟩ => h.2.elim id T.2.symm, fun h => ⟨m.2 (T.2.box h), m.2 (T.2.box' h), ?_, .inl h⟩⟩
      --> h : ↑T p q  ⊢ ⟨p, ⋯⟩ ≠ ⟨q, ⋯⟩
      rintro ⟨⟩; simpa [Prim, ar] using T.2.prim h }

noncomputable instance {n} : Fintype {T // Gr n T} := have := Finite.of_equiv _ (grEquiv n); .ofFinite _

theorem count_eq (n) : count (n + 1) = Fintype.card {T // Gr n T} := by rw [count, Nat.card_congr (grEquiv n), Nat.card_eq_fintype_card]

end

end

section -- Lo.Run


namespace Lo
open Problem

def dir : Pt := (-28657, 46368)
scoped notation "θ " p:max => dt p dir

variable {n t0 t1 t : ℕ} {a b c p q r s : Pt} {G : Gph}

structure Free (n : ℕ) (G : Gph) (p q : Pt) : Prop where
  (a : Box n p) (b : Box n q) (prim : Prim p q) (nc : ∀ r s, G r s → ¬Cross p q r s ∧ ¬Cross q p r s)

theorem Free.symm (h : Free n G p q) : Free n G q p := ⟨h.b, h.a, h.prim.symm, fun _ _ k => (h.nc _ _ k).symm⟩

/-- No shorter segment that avoids `G` crosses this one. -/
def Prot (n G) (p q : Pt) := ∀ r s, Free n G r s → |θ r - θ s| ≤ |θ p - θ q| → ¬Cross p q r s

theorem Prot.symm (h : Prot n G p q) : Prot n G q p := fun r s f l c => h s r f.symm (by grind) c.rev

theorem Prot.mem (h : G p q) : Prot n G p q := fun _ _ f _ c => (f.nc _ _ h).2 c.rev.rot

theorem Prot.wall (h : p.1 = 0 ∧ q.1 = 0 ∨ p.2 = 0 ∧ q.2 = 0 ∨ p.1 = n ∧ q.1 = n ∨ p.2 = n ∧ q.2 = n) : Prot n G p q := by
  rintro r s ⟨⟨_, _, _, _⟩, ⟨_, _, _, _⟩, -, -⟩ - ⟨u, v, -⟩
  --> r s : Pt;  left✝⁵ : 0 ≤ r.1;  left✝⁴ : r.1 ≤ ↑n;  left✝³ : 0 ≤ r.2;  right✝¹ : r.2 ≤ ↑n
  --> left✝² : 0 ≤ s.1;  left✝¹ : s.1 ≤ ↑n;  left✝ : 0 ≤ s.2;  right✝ : s.2 ≤ ↑n;  u : ar p q r < 0
  --> v : 0 < ar p q s  ⊢ False
  rcases h with h | h | h | h <;> simp only [ar, h] at u v <;> cases le_total p.1 q.1 <;> cases le_total p.2 q.2 <;> nlinarith

theorem Prot.short (h : Prot n G a c) (e : ar b a c = 1) (l : θ a < θ b ∧ θ b < θ c ∨ θ c < θ b ∧ θ b < θ a) :
    Prot n G b a ∧ Prot n G c b := by
  have key {r s} (u : ar b a r < ar b a s ∧ ar b s c < ar b r c) : |θ a - θ c| ≤ |θ r - θ s| := by
    obtain ⟨u, v⟩ := u
    --> u : ar b a r < ar b a s;  v : ar b s c < ar b r c
    rw [← Int.add_one_le_iff] at u v
    --> u : ar b a r + 1 ≤ ar b a s;  v : ar b s c + 1 ≤ ar b r c
    rw [le_abs, abs_le, abs_le]
    --> ⊢ -(θ r - θ s) ≤ θ a - θ c ∧ θ a - θ c ≤ θ r - θ s ∨ - -(θ r - θ s) ≤ θ a - θ c ∧ θ a - θ c ≤ -(θ r - θ s)
    frame e
    --> X Y A B C : Pt → ℤ;  e : True
    --> l : A dir + C dir < C dir ∧ C dir < B dir + C dir ∨ B dir + C dir < C dir ∧ C dir < A dir + C dir
    --> u : Y r + 1 ≤ Y s;  v : X s + 1 ≤ X r  ⊢ (long)
    exact l.symm.imp (fun ⟨_, _⟩ => ⟨by nlinarith, by nlinarith⟩) fun ⟨_, _⟩ => ⟨by nlinarith, by nlinarith⟩
  have : |θ b - θ a| < |θ a - θ c| ∧ |θ c - θ b| < |θ a - θ c| := by clear key; grind
  constructor <;> intro r s f k x
  --> r s : Pt;  f : Free n G r s;  k : |θ r - θ s| ≤ |θ b - θ a|;  x : Cross b a r s  ⊢ False
  · replace k := k.trans_lt this.1
    --> k : |θ r - θ s| < |θ a - θ c|
    rcases exit e x f.prim with y | y | y
    on_goal 2 => exact h s r f.symm (abs_sub_comm (θ r) _ ▸ k.le) y.rev
    --> y : Cross b c r s
    all_goals refine k.not_ge (key ?_); clear * - e x y; frame e; grind only
  --> r s : Pt;  f : Free n G r s;  k : |θ r - θ s| ≤ |θ c - θ b|;  x : Cross c b r s  ⊢ False
  · replace k := abs_sub_comm (θ r) _ ▸ k.trans_lt this.2
    --> k : |θ s - θ r| < |θ a - θ c|
    rcases exit (ar_rot (ar_rot e)) x f.prim with y | y | y
    --> y : Cross c a r s
    · exact h s r f.symm k.le y.rev
    --> y : Cross a b r s
    all_goals refine k.not_ge (key ?_); clear * - e x y; frame e; grind only

def Firm (n G) (p q : Pt) := Free n G p q ∧ Prot n G p q

theorem Firm.apex (u : Firm n G a q) (v : Firm n G p b) (l : θ p < θ q) (e : ar p q a = 1) (f : ar p q b = 1) : θ b ≤ θ a := by
  by_contra! k
  --> k : θ a < θ b  ⊢ False
  have : Cross a q p b := by
    frame e
    --> X Y A B C : Pt → ℤ;  l : C dir < A dir + C dir;  e : True;  f : Y b = 1
    --> k : B dir < A dir * X b + B dir * Y b  ⊢ -1 < 0 ∧ 0 < Y b - 1 - -X b ∧ -Y b < 0 ∧ 0 < X b
    rw [f] at k ⊢
    --> k : B dir < A dir * X b + B dir * 1  ⊢ -1 < 0 ∧ 0 < 1 - 1 - -X b ∧ -1 < 0 ∧ 0 < X b
    have : 0 < X b := by nlinarith
    omega
  rcases le_total |θ p - θ b| |θ a - θ q| with h | h
  --> h : |θ p - θ b| ≤ |θ a - θ q|
  exacts [u.2 _ _ v.1 h this, v.2 _ _ u.1.symm (by grind) this.rot]

def hr (z : ℝ × ℝ) := 46368 * z.1 + 28657 * z.2
def side (p q : Pt) (z : ℝ × ℝ) := (q.1 - p.1) * (z.2 - p.2) - (q.2 - p.2) * (z.1 - p.1)

/-- `z` is not on or above the edge. -/
def Und (z : ℝ × ℝ) (p q : Pt) := θ p < θ q → θ p ≤ hr z → hr z ≤ θ q → side p q z < 0

theorem on_line {z} (h : z ∈ line p q) (l : θ p < θ q) : θ p < hr z ∧ hr z < θ q ∧ side p q z = 0 := by
  obtain ⟨t, a, b, c, d⟩ := mem_line.1 h
  --> t : ℝ;  a : 0 < t;  b : t < 1;  c : ↑p.1 + t * (↑q.1 - ↑p.1) = z.1
  --> d : ↑p.2 + t * (↑q.2 - ↑p.2) = z.2
  rify at l; simp [hr, side, ← c, ← d, dt, dir] at l ⊢
  --> l : ↑p.1 * 46368 + ↑p.2 * 28657 < ↑q.1 * 46368 + ↑q.2 * 28657
  --> ⊢ ↑p.1 * 46368 + ↑p.2 * 28657 < 46368 * (↑p.1 + t * (↑q.1 - ↑p.1)) + 28657 * (↑p.2 + t * (↑q.2 - ↑p.2)) ∧ 46368 * (↑p.1 + t * (↑q.1 - ↑p.1)) + 28657 * (↑p.2 + t * (↑q.2 - ↑p.2)) < ↑q.1 * 46368 + ↑q.2 * 28657 ∧ (↑q.1 - ↑p.1) * (t * (↑q.2 - ↑p.2)) - (↑q.2 - ↑p.2) * (t * (↑q.1 - ↑p.1)) = 0
  exact ⟨by nlinarith only [a, l], by nlinarith only [b, l], by ring⟩

theorem sides (a b c z) : (θ b - θ a) * side a c z = (θ c - θ a) * side a b z - ar a b c * (hr z - θ a) ∧
    (θ c - θ b) * side a c z = (θ c - θ a) * side b c z - ar a b c * (θ c - hr z) := by
  simp [hr, side, dt, dir, ar]; grind

theorem und_merge {z} (e : ar a b c = 1) (l : θ a < θ b) (k : θ b < θ c) (h : Und z a b ∧ Und z b c ∨ z ∈ line a b ∨ z ∈ line b c) : Und z a c := by
  obtain ⟨u, v⟩ := sides a b c z
  --> u : (↑(θ b) - ↑(θ a)) * side a c z = (↑(θ c) - ↑(θ a)) * side a b z - ↑(ar a b c) * (hr z - ↑(θ a))
  --> v : (↑(θ c) - ↑(θ b)) * side a c z = (↑(θ c) - ↑(θ a)) * side b c z - ↑(ar a b c) * (↑(θ c) - hr z)
  have l' := Int.cast_lt (R := ℝ).2 l; have k' := Int.cast_lt (R := ℝ).2 k
  --> l' : ↑(θ a) < ↑(θ b);  k' : ↑(θ b) < ↑(θ c)
  rw [e, Int.cast_one] at u v
  --> u : (↑(θ b) - ↑(θ a)) * side a c z = (↑(θ c) - ↑(θ a)) * side a b z - 1 * (hr z - ↑(θ a))
  --> v : (↑(θ c) - ↑(θ b)) * side a c z = (↑(θ c) - ↑(θ a)) * side b c z - 1 * (↑(θ c) - hr z)
  intro _ x y
  --> a✝ : θ a < θ c;  x : ↑(θ a) ≤ hr z;  y : hr z ≤ ↑(θ c)  ⊢ side a c z < 0
  rcases h with h | h | h
  --> h : Und z a b ∧ Und z b c
  · rcases le_total (hr z) (θ b) with w | w
    --> w : hr z ≤ ↑(θ b)
    · nlinarith only [h.1 l x w, u, l', k', x]
    --> w : ↑(θ b) ≤ hr z
    · nlinarith only [h.2 k w y, v, l', k', y]
  --> h : z ∈ line a b
  · obtain ⟨x, -, e⟩ := on_line h l; rw [e] at u; /-> u : (↑(θ b) - ↑(θ a)) * side a c z = (↑(θ c) - ↑(θ a)) * 0 - 1 * (hr z - ↑(θ a));  x : ↑(θ a) < hr z;  e : side a b z = 0 -/ nlinarith only [u, l', x]
  --> h : z ∈ line b c
  · obtain ⟨-, x, e⟩ := on_line h k; rw [e] at v; /-> v : (↑(θ c) - ↑(θ b)) * side a c z = (↑(θ c) - ↑(θ a)) * 0 - 1 * (↑(θ c) - hr z);  x : hr z < ↑(θ c);  e : side b c z = 0 -/ nlinarith only [v, k', x]

theorem und_split {z} (e : ar a c b = 1) (l : θ a < θ b) (k : θ b < θ c) (h : Und z a c ∨ z ∈ line a c) : Und z a b ∧ Und z b c := by
  obtain ⟨u, v⟩ := sides a b c z
  --> u : (↑(θ b) - ↑(θ a)) * side a c z = (↑(θ c) - ↑(θ a)) * side a b z - ↑(ar a b c) * (hr z - ↑(θ a))
  --> v : (↑(θ c) - ↑(θ b)) * side a c z = (↑(θ c) - ↑(θ a)) * side b c z - ↑(ar a b c) * (↑(θ c) - hr z)
  replace h := h.imp (· (l.trans k)) (on_line · (l.trans k))
  --> h : (↑(θ a) ≤ hr z → hr z ≤ ↑(θ c) → side a c z < 0) ∨ ↑(θ a) < hr z ∧ hr z < ↑(θ c) ∧ side a c z = 0
  rw [show ar a b c = -1 by unfold ar at e ⊢; linarith only [e]] at u v
  --> u : (↑(θ b) - ↑(θ a)) * side a c z = (↑(θ c) - ↑(θ a)) * side a b z - ↑(-1) * (hr z - ↑(θ a))
  --> v : (↑(θ c) - ↑(θ b)) * side a c z = (↑(θ c) - ↑(θ a)) * side b c z - ↑(-1) * (↑(θ c) - hr z)
  rify at l k u v
  --> l : ↑(θ a) < ↑(θ b);  k : ↑(θ b) < ↑(θ c)
  --> u : (↑(θ b) - ↑(θ a)) * side a c z = (↑(θ c) - ↑(θ a)) * side a b z - -1 * (hr z - ↑(θ a))
  --> v : (↑(θ c) - ↑(θ b)) * side a c z = (↑(θ c) - ↑(θ a)) * side b c z - -1 * (↑(θ c) - hr z)
  constructor <;> intro _ x y <;> rcases h with h | ⟨x, y, e⟩
  --> x : ↑(θ a) ≤ hr z;  y : hr z ≤ ↑(θ b);  h : ↑(θ a) ≤ hr z → hr z ≤ ↑(θ c) → side a c z < 0
  --> ⊢ side a b z < 0
  · nlinarith only [h x (by linarith), u, l, k, x]
  --> x✝ : ↑(θ a) ≤ hr z;  y✝ : hr z ≤ ↑(θ b);  x : ↑(θ a) < hr z;  y : hr z < ↑(θ c);  e : side a c z = 0
  --> ⊢ side a b z < 0
  · rw [e] at u; /-> u : (↑(θ b) - ↑(θ a)) * 0 = (↑(θ c) - ↑(θ a)) * side a b z - -1 * (hr z - ↑(θ a)) -/ nlinarith only [u, l, k, x]
  --> x : ↑(θ b) ≤ hr z;  y : hr z ≤ ↑(θ c);  h : ↑(θ a) ≤ hr z → hr z ≤ ↑(θ c) → side a c z < 0
  --> ⊢ side b c z < 0
  · nlinarith only [h (by linarith) y, v, l, k, y]
  --> x✝ : ↑(θ b) ≤ hr z;  y✝ : hr z ≤ ↑(θ c);  x : ↑(θ a) < hr z;  y : hr z < ↑(θ c);  e : side a c z = 0
  --> ⊢ side b c z < 0
  · rw [e] at v; /-> v : (↑(θ c) - ↑(θ b)) * 0 = (↑(θ c) - ↑(θ a)) * side b c z - -1 * (↑(θ c) - hr z) -/ nlinarith only [v, l, k, y]

structure Run (n t0 t1 : ℕ) where
  (P Q : ℕ → Pt) (l r m : ℕ → ℕ)
  pos : 0 < t0 ∧ t0 ≤ t1 ∧ ∀ t < t0, m t = 2
  le : ∀ t ≤ t1, l t ≤ t ∧ r t ≤ t ∧ θ (P (l t)) ≤ θ (P t) ∧ θ (P t) < θ (Q t) ∧ θ (Q t) ≤ θ (Q (r t))
  box : ∀ t ≤ t1, Box n (P t) ∧ Box n (Q t)
  roof : ∀ t ≤ t1, (P t).1 = 0 ∨ (P t).2 = n → (P (l t)).1 = 0 ∧ (P t).1 = 0 ∨ (P (l t)).2 = n ∧ (P t).2 = n
  floor : ∀ t ≤ t0, (Q t).2 = 0 ∧ (Q (r t)).2 = 0 ∨ (Q t).1 = n ∧ (Q (r t)).1 = n
  first : (P t0).2 = 0 ∧ (Q t0).2 = 0
  last : (P t1).2 = n ∧ Q t1 = (↑n, ↑n)
  step : ∀ t < t1, t0 ≤ t →
    m t = 0 ∧ P (t + 1) = Q t ∧ Q (t + 1) = Q (r t) ∧ l (t + 1) = t ∧ r (t + 1) = r (r t) ∨
    (m t = 1 ∧ P (t + 1) = P (l t) ∧ Q (t + 1) = Q t ∧ l (t + 1) = l (l t) ∧ r (t + 1) = r t) ∧
      ar (P (l t)) (P t) (Q t) = 1 ∧ θ (P (l t)) < θ (P t) ∨
    (m t = 2 ∧ P (t + 1) = P t ∧ l (t + 1) = l t ∧ r (t + 1) = t) ∧ ar (P t) (Q t) (Q (t + 1)) = 1 ∧ θ (Q (t + 1)) < θ (Q t)

def Orb (f : ℕ → ℕ) (X : ℕ → Prop) (t) := ∀ k, X (f^[k] t)

theorem orb (t f X) : Orb f X t ↔ X t ∧ Orb f X (f t) := Nat.and_forall_add_one.symm

theorem Orb.of {f X} (I : ℕ → Prop) (h : I t) (k : ∀ t, I t → I (f t) ∧ X t) : Orb f X t := by
  intro i
  --> i : ℕ  ⊢ X (f^[i] t)
  induction i generalizing t with
  --> ⊢ X (f^[0] t)
  | zero => exact (k t h).2
  --> ih : ∀ {t : ℕ}, I t → X (f^[i] t)  ⊢ X (f^[i + 1] t)
  | succ i ih => exact ih (k t h).1

namespace Run
variable (ρ σ : Run n t0 t1) {z : ℝ × ℝ} {x y : ℕ × Bool}

abbrev L (X : Gph) := Orb ρ.l fun t => X (ρ.P (ρ.l t)) (ρ.P t)
abbrev R (X : Gph) := Orb ρ.r fun t => X (ρ.Q t) (ρ.Q (ρ.r t))
def All (X : Gph) (t) := ρ.L X t ∧ X (ρ.P t) (ρ.Q t) ∧ ρ.R X t

theorem cases (h : t < t1) (k : t0 ≤ t) : θ (ρ.P t) < θ (ρ.Q t) ∧
    ((ρ.m t = 0 ∧ ρ.P (t + 1) = ρ.Q t ∧ ρ.Q (t + 1) = ρ.Q (ρ.r t) ∧
      ∀ X, (ρ.L X (t + 1) ↔ X (ρ.P t) (ρ.Q t) ∧ ρ.L X t) ∧ (ρ.R X t ↔ X (ρ.Q t) (ρ.Q (ρ.r t)) ∧ ρ.R X (t + 1))) ∨
    (ρ.m t = 1 ∧ ρ.P (t + 1) = ρ.P (ρ.l t) ∧ ρ.Q (t + 1) = ρ.Q t ∧
      ∀ X, (ρ.L X t ↔ X (ρ.P (ρ.l t)) (ρ.P t) ∧ ρ.L X (t + 1)) ∧ (ρ.R X (t + 1) ↔ ρ.R X t)) ∧
      ar (ρ.P (ρ.l t)) (ρ.P t) (ρ.Q t) = 1 ∧ θ (ρ.P (ρ.l t)) < θ (ρ.P t) ∨
    (ρ.m t = 2 ∧ ρ.P (t + 1) = ρ.P t ∧ ∀ X, (ρ.L X (t + 1) ↔ ρ.L X t) ∧ (ρ.R X (t + 1) ↔ X (ρ.Q (t + 1)) (ρ.Q t) ∧ ρ.R X t)) ∧
      ar (ρ.P t) (ρ.Q t) (ρ.Q (t + 1)) = 1 ∧ θ (ρ.P t) < θ (ρ.Q (t + 1)) ∧ θ (ρ.Q (t + 1)) < θ (ρ.Q t)) := by
  have := (ρ.le (t + 1) h).2.2.2.1
  --> this : θ (ρ.P (t + 1)) < θ (ρ.Q (t + 1))
  refine ⟨(ρ.le t h.le).2.2.2.1, (ρ.step t h k).imp3 ?_ ?_ ?_⟩ <;> intro e <;> simp [L, R, orb (t + 1), orb t, orb (ρ.l t), orb (ρ.r t), e] at this ⊢
  --> e : (ρ.m t = 2 ∧ ρ.P (t + 1) = ρ.P t ∧ ρ.l (t + 1) = ρ.l t ∧ ρ.r (t + 1) = t) ∧ ar (ρ.P t) (ρ.Q t) (ρ.Q (t + 1)) = 1 ∧ θ (ρ.Q (t + 1)) < θ (ρ.Q t)
  --> this : θ (ρ.P t) < θ (ρ.Q (t + 1))  ⊢ θ (ρ.P t) < θ (ρ.Q (t + 1))
  exact this

def Slot (x : ℕ × Bool) := x.1 < t1 ∧ t0 ≤ x.1 ∧ (ρ.m x.1 = 1 ∨ ρ.m x.1 = 2 ∧ x.2)
def src (x : ℕ × Bool) := if x.2 then ρ.P x.1 else ρ.P (ρ.l x.1)
def tgt (x : ℕ × Bool) := if x.2 then ρ.Q x.1 else ρ.P x.1

theorem slot_spec (s : ρ.Slot x) : Box n (ρ.src x) ∧ Box n (ρ.tgt x) ∧ θ (ρ.src x) < θ (ρ.tgt x) ∧ ∃ c, Box n c ∧ ar (ρ.src x) (ρ.tgt x) c = 1 := by
  obtain ⟨h, k, m⟩ := s
  --> h : x.1 < t1;  k : t0 ≤ x.1;  m : ρ.m x.1 = 1 ∨ ρ.m x.1 = 2 ∧ x.2 = true
  have := ρ.box _ h.le; have := ρ.box (_ + 1) h; have := ρ.box _ ((ρ.le _ h.le).1.trans h.le)
  --> this✝¹ : Box n (ρ.P x.1) ∧ Box n (ρ.Q x.1);  this✝ : Box n (ρ.P (x.1 + 1)) ∧ Box n (ρ.Q (x.1 + 1))
  --> this : Box n (ρ.P (ρ.l x.1)) ∧ Box n (ρ.Q (ρ.l x.1))
  obtain ⟨l, ⟨e, -⟩ | ⟨⟨e, -⟩, a, _⟩ | ⟨⟨e, -⟩, a, _⟩⟩ := ρ.cases h k
  --> l : θ (ρ.P x.1) < θ (ρ.Q x.1);  e : ρ.m x.1 = 0
  · omega
  --> l : θ (ρ.P x.1) < θ (ρ.Q x.1);  e : ρ.m x.1 = 1;  a : ar (ρ.P (ρ.l x.1)) (ρ.P x.1) (ρ.Q x.1) = 1
  --> right✝ : θ (ρ.P (ρ.l x.1)) < θ (ρ.P x.1)
  all_goals have := ar_rot a; grind only [src, tgt]

theorem buried (s : ρ.Slot x) (o : z ∈ line (ρ.src x) (ρ.tgt x)) : ¬ρ.All (Und z) x.1 ∧ ∀ t, x.1 < t → t ≤ t1 → ρ.All (Und z) t := by
  have l := (ρ.slot_spec s).2.2.1
  --> l : θ (ρ.src x) < θ (ρ.tgt x)
  obtain ⟨u, v, w⟩ := on_line o l
  --> u : ↑(θ (ρ.src x)) < hr z;  v : hr z < ↑(θ (ρ.tgt x));  w : side (ρ.src x) (ρ.tgt x) z = 0
  obtain ⟨t, b⟩ := x
  --> t : ℕ;  b : Bool;  s : ρ.Slot (t, b);  o : z ∈ line (ρ.src (t, b)) (ρ.tgt (t, b))
  --> l : θ (ρ.src (t, b)) < θ (ρ.tgt (t, b));  u : ↑(θ (ρ.src (t, b))) < hr z
  --> v : hr z < ↑(θ (ρ.tgt (t, b)));  w : side (ρ.src (t, b)) (ρ.tgt (t, b)) z = 0
  --> ⊢ ¬ρ.All (Und z) (t, b).1 ∧ ∀ (t_1 : ℕ), (t, b).1 < t_1 → t_1 ≤ t1 → ρ.All (Und z) t_1
  obtain ⟨h, k, m⟩ := s
  --> h : (t, b).1 < t1;  k : t0 ≤ (t, b).1;  m : ρ.m (t, b).1 = 1 ∨ ρ.m (t, b).1 = 2 ∧ (t, b).2 = true
  dsimp only at h k m ⊢
  --> h : t < t1;  k : t0 ≤ t;  m : ρ.m t = 1 ∨ ρ.m t = 2 ∧ b = true
  --> ⊢ ¬ρ.All (Und z) t ∧ ∀ (t_1 : ℕ), t < t_1 → t_1 ≤ t1 → ρ.All (Und z) t_1
  refine ⟨fun a => ((?_ : Und z _ _) l u.le v.le).ne w, Nat.le_induction (fun _ => ?_) fun i j ih h => ?_⟩
  --> a : ρ.All (Und z) t  ⊢ Und z (ρ.src (t, b)) (ρ.tgt (t, b))
  · cases b; /-> o : z ∈ line (ρ.src (t, false)) (ρ.tgt (t, false));  l : θ (ρ.src (t, false)) < θ (ρ.tgt (t, false));  u : ↑(θ (ρ.src (t, false))) < hr z;  v : hr z < ↑(θ (ρ.tgt (t, false)));  w : side (ρ.src (t, false)) (ρ.tgt (t, false)) z = 0;  m : ρ.m t = 1 ∨ ρ.m t = 2 ∧ false = true  ⊢ Und z (ρ.src (t, false)) (ρ.tgt (t, false)) -/ exacts [a.1 0, a.2.1]
  --> x✝ : t.succ ≤ t1  ⊢ ρ.All (Und z) t.succ
  · have L (t : ℕ) (h) : ρ.L (Und z) t := .of (fun t => t ≤ t1 ∧ θ (ρ.P t) < hr z) h fun t h => by
      --> o : z ∈ line (ρ.src (t✝¹, b)) (ρ.tgt (t✝¹, b));  l : θ (ρ.src (t✝¹, b)) < θ (ρ.tgt (t✝¹, b))
      --> u : ↑(θ (ρ.src (t✝¹, b))) < hr z;  v : hr z < ↑(θ (ρ.tgt (t✝¹, b)))
      --> w : side (ρ.src (t✝¹, b)) (ρ.tgt (t✝¹, b)) z = 0;  h✝¹ : t✝¹ < t1;  k : t0 ≤ t✝¹
      --> m : ρ.m t✝¹ = 1 ∨ ρ.m t✝¹ = 2 ∧ b = true;  x✝ : t✝¹.succ ≤ t1;  h✝ : t✝ ≤ t1 ∧ ↑(θ (ρ.P t✝)) < hr z
      --> h : t ≤ t1 ∧ ↑(θ (ρ.P t)) < hr z
      --> ⊢ (ρ.l t ≤ t1 ∧ ↑(θ (ρ.P (ρ.l t))) < hr z) ∧ Und z (ρ.P (ρ.l t)) (ρ.P t)
      have := ρ.le t h.1; have := Int.cast_le (R := ℝ).2 this.2.2.1; /-> this✝ : ρ.l t ≤ t ∧ ρ.r t ≤ t ∧ θ (ρ.P (ρ.l t)) ≤ θ (ρ.P t) ∧ θ (ρ.P t) < θ (ρ.Q t) ∧ θ (ρ.Q t) ≤ θ (ρ.Q (ρ.r t));  this : ↑(θ (ρ.P (ρ.l t))) ≤ ↑(θ (ρ.P t)) -/ grind only [Und]
    have R (t : ℕ) (h) : ρ.R (Und z) t := .of (fun t => t ≤ t1 ∧ hr z < θ (ρ.Q t)) h fun t h => by
      --> o : z ∈ line (ρ.src (t✝¹, b)) (ρ.tgt (t✝¹, b));  l : θ (ρ.src (t✝¹, b)) < θ (ρ.tgt (t✝¹, b))
      --> u : ↑(θ (ρ.src (t✝¹, b))) < hr z;  v : hr z < ↑(θ (ρ.tgt (t✝¹, b)))
      --> w : side (ρ.src (t✝¹, b)) (ρ.tgt (t✝¹, b)) z = 0;  h✝¹ : t✝¹ < t1;  k : t0 ≤ t✝¹
      --> m : ρ.m t✝¹ = 1 ∨ ρ.m t✝¹ = 2 ∧ b = true;  x✝ : t✝¹.succ ≤ t1;  h✝ : t✝ ≤ t1 ∧ hr z < ↑(θ (ρ.Q t✝))
      --> h : t ≤ t1 ∧ hr z < ↑(θ (ρ.Q t))
      --> ⊢ (ρ.r t ≤ t1 ∧ hr z < ↑(θ (ρ.Q (ρ.r t)))) ∧ Und z (ρ.Q t) (ρ.Q (ρ.r t))
      have := ρ.le t h.1; have := Int.cast_le (R := ℝ).2 this.2.2.2.2; /-> this✝ : ρ.l t ≤ t ∧ ρ.r t ≤ t ∧ θ (ρ.P (ρ.l t)) ≤ θ (ρ.P t) ∧ θ (ρ.P t) < θ (ρ.Q t) ∧ θ (ρ.Q t) ≤ θ (ρ.Q (ρ.r t));  this : ↑(θ (ρ.Q t)) ≤ ↑(θ (ρ.Q (ρ.r t))) -/ grind only [Und]
    clear l
    obtain ⟨l, e | ⟨e, a, c⟩ | ⟨e, a, c, d⟩⟩ := ρ.cases h k <;> simp [e] at m
    --> l : θ (ρ.P t) < θ (ρ.Q t)
    --> e : ρ.m t = 1 ∧ ρ.P (t + 1) = ρ.P (ρ.l t) ∧ ρ.Q (t + 1) = ρ.Q t ∧ ∀ (X : Gph), (ρ.L X t ↔ X (ρ.P (ρ.l t)) (ρ.P t) ∧ ρ.L X (t + 1)) ∧ (ρ.R X (t + 1) ↔ ρ.R X t)
    --> a : ar (ρ.P (ρ.l t)) (ρ.P t) (ρ.Q t) = 1;  c : θ (ρ.P (ρ.l t)) < θ (ρ.P t);  m : True
    · refine ⟨L _ ⟨h, u.trans_le' ?_⟩, ?_, R _ ⟨h, v.trans_le ?_⟩⟩ <;> cases b <;> simp [src, tgt, e, l.le, c.le] at o ⊢ <;>
        exact und_merge a c l (by simp [o])
    --> l : θ (ρ.P t) < θ (ρ.Q t)
    --> e : ρ.m t = 2 ∧ ρ.P (t + 1) = ρ.P t ∧ ∀ (X : Gph), (ρ.L X (t + 1) ↔ ρ.L X t) ∧ (ρ.R X (t + 1) ↔ X (ρ.Q (t + 1)) (ρ.Q t) ∧ ρ.R X t)
    --> a : ar (ρ.P t) (ρ.Q t) (ρ.Q (t + 1)) = 1;  c : θ (ρ.P t) < θ (ρ.Q (t + 1))
    --> d : θ (ρ.Q (t + 1)) < θ (ρ.Q t);  m : b = true
    · subst m; /-> o : z ∈ line (ρ.src (t, true)) (ρ.tgt (t, true));  u : ↑(θ (ρ.src (t, true))) < hr z;  v : hr z < ↑(θ (ρ.tgt (t, true)));  w : side (ρ.src (t, true)) (ρ.tgt (t, true)) z = 0 -/ simp only [All, e, und_split a c d (.inr o), L t ⟨h.le, u⟩, R t ⟨h.le, v⟩, and_self]
  --> i : ℕ;  j : t.succ ≤ i;  ih : i ≤ t1 → ρ.All (Und z) i;  h : i + 1 ≤ t1  ⊢ ρ.All (Und z) (i + 1)
  replace ih := ih (by omega)
  --> ih : ρ.All (Und z) i
  obtain ⟨l, e | ⟨e, a, c⟩ | ⟨e, a, c, d⟩⟩ := ρ.cases (t := i) h (by omega) <;> simp only [All, e] at ih ⊢
  --> l : θ (ρ.P i) < θ (ρ.Q i)
  --> e : ρ.m i = 0 ∧ ρ.P (i + 1) = ρ.Q i ∧ ρ.Q (i + 1) = ρ.Q (ρ.r i) ∧ ∀ (X : Gph), (ρ.L X (i + 1) ↔ X (ρ.P i) (ρ.Q i) ∧ ρ.L X i) ∧ (ρ.R X i ↔ X (ρ.Q i) (ρ.Q (ρ.r i)) ∧ ρ.R X (i + 1))
  --> ih : ρ.L (Und z) i ∧ Und z (ρ.P i) (ρ.Q i) ∧ Und z (ρ.Q i) (ρ.Q (ρ.r i)) ∧ ρ.R (Und z) (i + 1)
  --> ⊢ (Und z (ρ.P i) (ρ.Q i) ∧ ρ.L (Und z) i) ∧ Und z (ρ.Q i) (ρ.Q (ρ.r i)) ∧ ρ.R (Und z) (i + 1)
  · tauto
  --> l : θ (ρ.P i) < θ (ρ.Q i)
  --> e : ρ.m i = 1 ∧ ρ.P (i + 1) = ρ.P (ρ.l i) ∧ ρ.Q (i + 1) = ρ.Q i ∧ ∀ (X : Gph), (ρ.L X i ↔ X (ρ.P (ρ.l i)) (ρ.P i) ∧ ρ.L X (i + 1)) ∧ (ρ.R X (i + 1) ↔ ρ.R X i)
  --> a : ar (ρ.P (ρ.l i)) (ρ.P i) (ρ.Q i) = 1;  c : θ (ρ.P (ρ.l i)) < θ (ρ.P i)
  --> ih : (Und z (ρ.P (ρ.l i)) (ρ.P i) ∧ ρ.L (Und z) (i + 1)) ∧ Und z (ρ.P i) (ρ.Q i) ∧ ρ.R (Und z) i
  --> ⊢ ρ.L (Und z) (i + 1) ∧ Und z (ρ.P (ρ.l i)) (ρ.Q i) ∧ ρ.R (Und z) i
  · exact ⟨ih.1.2, und_merge a c l (.inl ⟨ih.1.1, ih.2.1⟩), ih.2.2⟩
  --> ih : ρ.L (Und z) i ∧ Und z (ρ.P i) (ρ.Q i) ∧ ρ.R (Und z) i;  l : θ (ρ.P i) < θ (ρ.Q i)
  --> e : ρ.m i = 2 ∧ ρ.P (i + 1) = ρ.P i ∧ ∀ (X : Gph), (ρ.L X (i + 1) ↔ ρ.L X i) ∧ (ρ.R X (i + 1) ↔ X (ρ.Q (i + 1)) (ρ.Q i) ∧ ρ.R X i)
  --> a : ar (ρ.P i) (ρ.Q i) (ρ.Q (i + 1)) = 1;  c : θ (ρ.P i) < θ (ρ.Q (i + 1))
  --> d : θ (ρ.Q (i + 1)) < θ (ρ.Q i)
  --> ⊢ ρ.L (Und z) i ∧ Und z (ρ.P i) (ρ.Q (i + 1)) ∧ Und z (ρ.Q (i + 1)) (ρ.Q i) ∧ ρ.R (Und z) i
  · simp only [und_split a c d (.inl ih.2.1), ih, and_self]

theorem slot_inj (s : ρ.Slot x) (s' : ρ.Slot y) (o : ¬Disjoint (line (ρ.src x) (ρ.tgt x)) (line (ρ.src y) (ρ.tgt y))) : x = y := by
  obtain ⟨z, o, o'⟩ := Set.not_disjoint_iff.1 o
  --> z : ℝ × ℝ;  o : z ∈ line (ρ.src x) (ρ.tgt x);  o' : z ∈ line (ρ.src y) (ρ.tgt y)
  have := ρ.buried s o; have := ρ.buried s' o'
  --> this✝ : ¬ρ.All (Und z) x.1 ∧ ∀ (t : ℕ), x.1 < t → t ≤ t1 → ρ.All (Und z) t
  --> this : ¬ρ.All (Und z) y.1 ∧ ∀ (t : ℕ), y.1 < t → t ≤ t1 → ρ.All (Und z) t
  have : x.1 = y.1 := by grind only [Slot]
  have := on_line o (ρ.slot_spec s).2.2.1; have := on_line o' (ρ.slot_spec s').2.2.1
  --> this✝ : ↑(θ (ρ.src x)) < hr z ∧ hr z < ↑(θ (ρ.tgt x)) ∧ side (ρ.src x) (ρ.tgt x) z = 0
  --> this : ↑(θ (ρ.src y)) < hr z ∧ hr z < ↑(θ (ρ.tgt y)) ∧ side (ρ.src y) (ρ.tgt y) z = 0
  ext <;> grind only [src, tgt]

def graph (S : ℕ × Bool → Prop) : Gph := fun p q => ∃ x, ρ.Slot x ∧ S x ∧ Same (ρ.src x) (ρ.tgt x) p q

theorem same_line (h : Same a b p q) : line p q = line a b := by
  rcases h with h | h <;> simp [h, line, openSegment_symm]

theorem gr (S) : Gr n (ρ.graph S) where
  symm h := h.imp (by tauto)
  box := fun ⟨x, s, _, e⟩ => by have := ρ.slot_spec s; /-> this : Box n (ρ.src x) ∧ Box n (ρ.tgt x) ∧ θ (ρ.src x) < θ (ρ.tgt x) ∧ ∃ c, Box n c ∧ ar (ρ.src x) (ρ.tgt x) c = 1  ⊢ Box n p✝ -/ grind only
  prim := fun ⟨x, s, _, e⟩ => by have : Prim _ _ := (ρ.slot_spec s).2.2.2.imp fun _ h => h.2; have := this.symm; /-> this✝ : Prim (ρ.src x) (ρ.tgt x);  this : Prim (ρ.tgt x) (ρ.src x)  ⊢ Prim p✝ q✝ -/ grind only
  nc := fun ⟨x, s, _, e⟩ ⟨y, s', _, f⟩ c => by
    --> ⊢ False
    obtain rfl := ρ.slot_inj s s' (same_line e ▸ same_line f ▸ c.meet)
    --> s' : ρ.Slot x;  f : Same (ρ.src x) (ρ.tgt x) r✝ s✝
    grind [Cross, ar]

theorem graph_iff (S) (s : ρ.Slot x) : ρ.graph S (ρ.src x) (ρ.tgt x) ↔ S x := by
  refine ⟨fun ⟨y, s', h, e⟩ => ρ.slot_inj s' s ?_ ▸ h, fun h => ⟨x, s, h, .inl ⟨rfl, rfl⟩⟩⟩
  --> x✝ : ρ.graph S (ρ.src x) (ρ.tgt x);  y : ℕ × Bool;  s' : ρ.Slot y;  h : S y
  --> e : Same (ρ.src y) (ρ.tgt y) (ρ.src x) (ρ.tgt x)
  --> ⊢ ¬Disjoint (line (ρ.src y) (ρ.tgt y)) (line (ρ.src x) (ρ.tgt x))
  rw [same_line e, Set.not_disjoint_iff]
  --> ⊢ ∃ x ∈ line (ρ.src y) (ρ.tgt y), x ∈ line (ρ.src y) (ρ.tgt y)
  exact ⟨_, midpoint_mem_openSegment .., midpoint_mem_openSegment ..⟩

def Opt (x : ℕ × Bool) := t0 ≤ x.1 ∧ (ρ.m x.1 = 1 ∨ ρ.m x.1 = 2 ∧ x.2 ∧ ρ.m (x.1 - 1) ≠ 1)
def Fits (G : Gph) := ∃ S : ℕ × Bool → Prop, G = ρ.graph fun x => ρ.Opt x → S x

variable {ρ σ}

theorem Fits.free (f : ρ.Fits G) (s : ρ.Slot x) : Free n G (ρ.src x) (ρ.tgt x) := by
  obtain ⟨S, rfl⟩ := f
  --> S : ℕ × Bool → Prop  ⊢ Free n (ρ.graph fun x => ρ.Opt x → S x) (ρ.src x) (ρ.tgt x)
  have g := ρ.gr ⊤
  --> g : Gr n (ρ.graph ⊤)
  have e := (ρ.graph_iff ⊤ s).2 trivial
  --> e : ρ.graph ⊤ (ρ.src x) (ρ.tgt x)
  exact ⟨g.box e, g.box' e, g.prim e, fun _ _ ⟨y, a, _, b⟩ => ⟨g.nc e ⟨y, a, trivial, b⟩, g.nc (g.symm e) ⟨y, a, trivial, b⟩⟩⟩

theorem Fits.forward (f : ρ.Fits G) (h : t ≤ t1) : Prot n G (ρ.Q t) (ρ.Q (ρ.r t)) ∧
    (t0 ≤ t → ρ.m (t - 1) ≠ 1 ∨ t < t1 ∧ ρ.m t = 2 → Prot n G (ρ.P t) (ρ.Q t)) := by
  induction t using Nat.strong_induction_on with | _ t ih
  --> ih : ∀ m < t, m ≤ t1 → Prot n G (ρ.Q m) (ρ.Q (ρ.r m)) ∧ (t0 ≤ m → ρ.m (m - 1) ≠ 1 ∨ m < t1 ∧ ρ.m m = 2 → Prot n G (ρ.P m) (ρ.Q m))
  suffices _ ∧ (t0 ≤ t → ρ.m (t - 1) ≠ 1 → Prot n G (ρ.P t) (ρ.Q t)) from ⟨this.1, fun k w => (em' _).elim (this.2 k) fun e => by
    --> this : Prot n G (ρ.Q t) (ρ.Q (ρ.r t)) ∧ (t0 ≤ t → ρ.m (t - 1) ≠ 1 → Prot n G (ρ.P t) (ρ.Q t))
    --> k : t0 ≤ t;  w : ρ.m (t - 1) ≠ 1 ∨ t < t1 ∧ ρ.m t = 2;  e : ρ.m (t - 1) = 1
    --> ⊢ Prot n G (ρ.P t) (ρ.Q t)
    obtain ⟨S, rfl⟩ := f
    --> S : ℕ × Bool → Prop
    --> ih : ∀ m < t, m ≤ t1 → Prot n (ρ.graph fun x => ρ.Opt x → S x) (ρ.Q m) (ρ.Q (ρ.r m)) ∧ (t0 ≤ m → … → Prot n (ρ.graph fun x => ρ.Opt x → S x) (ρ.P m) (ρ.Q m))
    --> this : Prot n (ρ.graph fun x => ρ.Opt x → S x) (ρ.Q t) (ρ.Q (ρ.r t)) ∧ (t0 ≤ t → ρ.m (t - 1) ≠ 1 → Prot n (ρ.graph fun x => ρ.Opt x → S x) (ρ.P t) (ρ.Q t))
    --> ⊢ Prot n (ρ.graph fun x => ρ.Opt x → S x) (ρ.P t) (ρ.Q t)
    exact .mem ((ρ.graph_iff (x := (t, true)) _ (by simp [Slot]; omega)).2 fun o => by simp [Opt] at o; /-> o : t0 ≤ t ∧ (ρ.m t = 1 ∨ ρ.m t = 2 ∧ ¬ρ.m (t - 1) = 1)  ⊢ S (t, true) -/ omega)⟩
  --> ⊢ Prot n G (ρ.Q t) (ρ.Q (ρ.r t)) ∧ (t0 ≤ t → ρ.m (t - 1) ≠ 1 → Prot n G (ρ.P t) (ρ.Q t))
  rcases le_or_gt t t0 with k | k
  --> k : t ≤ t0
  · exact ⟨.wall (by have := ρ.floor t k; omega), fun e _ => .wall (by simp [k.antisymm e, ρ.first])⟩
  --> k : t0 < t
  obtain _ | t := t
  --> ih : ∀ m < 0, m ≤ t1 → Prot n G (ρ.Q m) (ρ.Q (ρ.r m)) ∧ (t0 ≤ m → ρ.m (m - 1) ≠ 1 ∨ m < t1 ∧ ρ.m m = 2 → Prot n G (ρ.P m) (ρ.Q m))
  --> h : 0 ≤ t1;  k : t0 < 0
  --> ⊢ Prot n G (ρ.Q 0) (ρ.Q (ρ.r 0)) ∧ (t0 ≤ 0 → ρ.m (0 - 1) ≠ 1 → Prot n G (ρ.P 0) (ρ.Q 0))
  · omega
  --> ih : ∀ m < t + 1, …;  h : t + 1 ≤ t1;  k : t0 < t + 1
  --> ⊢ Prot n G (ρ.Q (t + 1)) (ρ.Q (ρ.r (t + 1))) ∧ (t0 ≤ t + 1 → ρ.m (t + 1 - 1) ≠ 1 → Prot n G (ρ.P (t + 1)) (ρ.Q (t + 1)))
  have i := ih t (by omega) (by omega)
  --> i : Prot n G (ρ.Q t) (ρ.Q (ρ.r t)) ∧ (t0 ≤ t → ρ.m (t - 1) ≠ 1 ∨ t < t1 ∧ ρ.m t = 2 → Prot n G (ρ.P t) (ρ.Q t))
  have l := ρ.le t (by omega); have l' := ρ.le _ h
  --> l : ρ.l t ≤ t ∧ ρ.r t ≤ t ∧ θ (ρ.P (ρ.l t)) ≤ θ (ρ.P t) ∧ θ (ρ.P t) < θ (ρ.Q t) ∧ θ (ρ.Q t) ≤ θ (ρ.Q (ρ.r t))
  --> l' : ρ.l (t + 1) ≤ t + 1 ∧ ρ.r (t + 1) ≤ t + 1 ∧ θ (ρ.P (ρ.l (t + 1))) ≤ θ (ρ.P (t + 1)) ∧ θ (ρ.P (t + 1)) < θ (ρ.Q (t + 1)) ∧ θ (ρ.Q (t + 1)) ≤ θ (ρ.Q (ρ.r (t + 1)))
  rcases ρ.step t h (by omega) with e | e | ⟨e, a, b⟩ <;> simp [e, k.le, i.1] at l' ⊢
  --> e : ρ.m t = 0 ∧ ρ.P (t + 1) = ρ.Q t ∧ ρ.Q (t + 1) = ρ.Q (ρ.r t) ∧ ρ.l (t + 1) = t ∧ ρ.r (t + 1) = ρ.r (ρ.r t)
  --> l' : ρ.r (ρ.r t) ≤ t + 1 ∧ θ (ρ.P t) ≤ θ (ρ.Q t) ∧ θ (ρ.Q t) < θ (ρ.Q (ρ.r t)) ∧ θ (ρ.Q (ρ.r t)) ≤ θ (ρ.Q (ρ.r (ρ.r t)))
  --> ⊢ Prot n G (ρ.Q (ρ.r t)) (ρ.Q (ρ.r (ρ.r t)))
  · exact (ih _ (by omega) (by omega)).1
  --> e : ρ.m t = 2 ∧ ρ.P (t + 1) = ρ.P t ∧ ρ.l (t + 1) = ρ.l t ∧ ρ.r (t + 1) = t
  --> a : ar (ρ.P t) (ρ.Q t) (ρ.Q (t + 1)) = 1;  b : θ (ρ.Q (t + 1)) < θ (ρ.Q t)
  --> l' : ρ.l t ≤ t + 1 ∧ θ (ρ.P (ρ.l t)) ≤ θ (ρ.P t) ∧ θ (ρ.P t) < θ (ρ.Q (t + 1)) ∧ θ (ρ.Q (t + 1)) ≤ θ (ρ.Q t)
  --> ⊢ Prot n G (ρ.Q (t + 1)) (ρ.Q t) ∧ Prot n G (ρ.P t) (ρ.Q (t + 1))
  · exact ((i.2 (by omega) (by omega)).short (ar_rot (ar_rot a)) (by omega)).symm.imp .symm .symm

def Roof (n : ℕ) (p q : Pt) := p.1 = 0 ∧ q.1 = 0 ∨ p.2 = n ∧ q.2 = n

theorem Roof.le (h : Roof n p q) (l : θ p ≤ θ q) (b : Box n c) : ar p q c ≤ 0 := by
  rcases h with h | h <;> simp [ar, dt, dir, h] at l ⊢ <;> nlinarith [b.1, b.2.2.2]

def Wait (n G) (p q : Pt) := Roof n p q ∨ ∃ c, ar p q c = 1 ∧ θ q < θ c ∧ Firm n G p c
def Held (n G) (p q : Pt) := Prim p q → Firm n G p q

theorem Roof.held (w : Roof n p q) (g : Gr n G) (l : θ p ≤ θ q) (a : Box n p) (b : Box n q) : Held n G p q := fun h =>
  ⟨⟨a, b, h, fun _ _ e => ⟨fun c => c.2.1.not_ge (w.le l (g.box' e)), fun c => c.rev.2.1.not_ge (w.le l (g.box e))⟩⟩,
    .wall (by unfold Roof at w; /-> w : p.1 = 0 ∧ q.1 = 0 ∨ p.2 = ↑n ∧ q.2 = ↑n  ⊢ p.1 = 0 ∧ q.1 = 0 ∨ p.2 = 0 ∧ q.2 = 0 ∨ p.1 = ↑n ∧ q.1 = ↑n ∨ p.2 = ↑n ∧ q.2 = ↑n -/ omega)⟩

theorem Fits.backward (f : ρ.Fits G) (h : t ≤ t1) (k : t0 ≤ t) : ρ.L (Wait n G) t ∧ ρ.All (Held n G) t := by
  have g : Gr n G := f.choose_spec ▸ ρ.gr _
  induction h using Nat.decreasingInduction with
  | self =>
    --> k : t0 ≤ t1  ⊢ ρ.L (Wait n G) t1 ∧ ρ.All (Held n G) t1
    have : ρ.L (fun p q => Roof n p q ∧ Held n G p q) t1 :=
      .of (fun t => t ≤ t1 ∧ ((ρ.P t).1 = 0 ∨ (ρ.P t).2 = n)) (by simp [ρ.last]) fun t h => by
        --> h : t ≤ t1 ∧ ((ρ.P t).1 = 0 ∨ (ρ.P t).2 = ↑n)
        --> ⊢ (ρ.l t ≤ t1 ∧ ((ρ.P (ρ.l t)).1 = 0 ∨ (ρ.P (ρ.l t)).2 = ↑n)) ∧ (fun p q => Roof n p q ∧ Held n G p q) (ρ.P (ρ.l t)) (ρ.P t)
        have l := ρ.le t h.1; have r := ρ.roof t h.1 h.2
        --> l : ρ.l t ≤ t ∧ ρ.r t ≤ t ∧ θ (ρ.P (ρ.l t)) ≤ θ (ρ.P t) ∧ θ (ρ.P t) < θ (ρ.Q t) ∧ θ (ρ.Q t) ≤ θ (ρ.Q (ρ.r t))
        --> r : (ρ.P (ρ.l t)).1 = 0 ∧ (ρ.P t).1 = 0 ∨ (ρ.P (ρ.l t)).2 = ↑n ∧ (ρ.P t).2 = ↑n
        exact ⟨by omega, r, Roof.held r g l.2.2.1 (ρ.box _ (by omega)).1 (ρ.box _ h.1).1⟩
    refine ⟨fun k => .inl (this k).1, fun k => (this k).2, (ρ.box _ le_rfl).elim (Roof.held (by simp [Roof, ρ.last]) g (ρ.le _ le_rfl).2.2.2.1.le),
      .of (fun t => t ≤ t1 ∧ ρ.Q t = (↑n, ↑n)) (by simp [ρ.last]) fun t h => ?_⟩
    --> h : t ≤ t1 ∧ ρ.Q t = (↑n, ↑n)
    --> ⊢ (ρ.r t ≤ t1 ∧ ρ.Q (ρ.r t) = (↑n, ↑n)) ∧ Held n G (ρ.Q t) (ρ.Q (ρ.r t))
    have l := ρ.le t h.1; have b := (ρ.box (ρ.r t) (by omega)).2
    --> l : ρ.l t ≤ t ∧ ρ.r t ≤ t ∧ θ (ρ.P (ρ.l t)) ≤ θ (ρ.P t) ∧ θ (ρ.P t) < θ (ρ.Q t) ∧ θ (ρ.Q t) ≤ θ (ρ.Q (ρ.r t))
    --> b : Box n (ρ.Q (ρ.r t))
    have : ρ.Q (ρ.r t) = ρ.Q t := by simp [Box, dt, dir, Prod.ext_iff] at l b h ⊢; omega
    exact ⟨⟨by omega, this ▸ h.2⟩, by simp [this, Held, Prim, ar]⟩
  | of_succ t h ih =>
    --> h : t < t1;  ih : t0 ≤ t + 1 → ρ.L (Wait n G) (t + 1) ∧ ρ.All (Held n G) (t + 1)
    obtain ⟨u, v⟩ := ih (by omega)
    --> u : ρ.L (Wait n G) (t + 1);  v : ρ.All (Held n G) (t + 1)
    obtain ⟨l, e | ⟨e, a, c⟩ | ⟨e, -⟩⟩ := ρ.cases h k <;> simp only [e, All] at u v ⊢ <;> simp only [u, v, and_true, true_and]
    --> l : θ (ρ.P t) < θ (ρ.Q t)
    --> e : ρ.m t = 1 ∧ ρ.P (t + 1) = ρ.P (ρ.l t) ∧ ρ.Q (t + 1) = ρ.Q t ∧ ∀ (X : Gph), (ρ.L X t ↔ X (ρ.P (ρ.l t)) (ρ.P t) ∧ ρ.L X (t + 1)) ∧ (ρ.R X (t + 1) ↔ ρ.R X t)
    --> a : ar (ρ.P (ρ.l t)) (ρ.P t) (ρ.Q t) = 1;  c : θ (ρ.P (ρ.l t)) < θ (ρ.P t)
    --> v : ρ.L (Held n G) (t + 1) ∧ Held n G (ρ.P (ρ.l t)) (ρ.Q t) ∧ ρ.R (Held n G) t
    --> ⊢ Wait n G (ρ.P (ρ.l t)) (ρ.P t) ∧ Held n G (ρ.P (ρ.l t)) (ρ.P t) ∧ Held n G (ρ.P t) (ρ.Q t)
    · replace v := v.2.1 (.symm ⟨_, ar_rot (ar_rot a)⟩)
      --> v : Firm n G (ρ.P (ρ.l t)) (ρ.Q t)
      have s := v.2.symm.short (ar_rot a) (by omega)
      --> s : Prot n G (ρ.P t) (ρ.Q t) ∧ Prot n G (ρ.P (ρ.l t)) (ρ.P t)
      have w (b) := f.free (x := (t, b)) ⟨h, k, .inl e.1⟩
      --> w : ∀ (b : Bool), Free n G (ρ.src (t, b)) (ρ.tgt (t, b))
      exact ⟨.inr ⟨_, a, l, v⟩, fun _ => ⟨w false, s.2⟩, fun _ => ⟨w true, s.1⟩⟩
    --> l : θ (ρ.P t) < θ (ρ.Q t)
    --> e : ρ.m t = 2 ∧ ρ.P (t + 1) = ρ.P t ∧ ∀ (X : Gph), (ρ.L X (t + 1) ↔ ρ.L X t) ∧ (ρ.R X (t + 1) ↔ X (ρ.Q (t + 1)) (ρ.Q t) ∧ ρ.R X t)
    --> u : ρ.L (Wait n G) t
    --> v : ρ.L (Held n G) t ∧ Held n G (ρ.P t) (ρ.Q (t + 1)) ∧ Held n G (ρ.Q (t + 1)) (ρ.Q t) ∧ ρ.R (Held n G) t
    --> ⊢ Held n G (ρ.P t) (ρ.Q t)
    · exact fun _ => ⟨f.free (x := (t, true)) ⟨h, k, .inr ⟨e.1, rfl⟩⟩, (f.forward h.le).2 k (.inr ⟨h, e.1⟩)⟩

theorem Fits.apex (f : ρ.Fits G) (h : t < t1) (k : t0 ≤ t) : ρ.m t = 0 ∧ Roof n (ρ.P t) (ρ.Q t) ∨ ∃ c, Box n c ∧ ar (ρ.P t) (ρ.Q t) c = 1 ∧
    (ρ.m t = 0 ∧ θ (ρ.Q t) < θ c ∧ Firm n G (ρ.P t) c ∨ Firm n G c (ρ.Q t) ∧
      (ρ.m t = 1 ∧ θ c < θ (ρ.P t) ∨ ρ.m t = 2 ∧ θ (ρ.P t) < θ c ∧ θ c < θ (ρ.Q t) ∧ Firm n G (ρ.P t) c)) := by
  obtain ⟨u, v⟩ := f.backward (t := t + 1) h (by omega)
  --> u : ρ.L (Wait n G) (t + 1);  v : ρ.All (Held n G) (t + 1)
  obtain ⟨l, e | ⟨e, a, c⟩ | ⟨e, a, c, d⟩⟩ := ρ.cases h k <;> simp only [e, All] at u v
  --> l : θ (ρ.P t) < θ (ρ.Q t)
  --> e : ρ.m t = 0 ∧ ρ.P (t + 1) = ρ.Q t ∧ ρ.Q (t + 1) = ρ.Q (ρ.r t) ∧ ∀ (X : Gph), (ρ.L X (t + 1) ↔ X (ρ.P t) (ρ.Q t) ∧ ρ.L X t) ∧ (ρ.R X t ↔ X (ρ.Q t) (ρ.Q (ρ.r t)) ∧ ρ.R X (t + 1))
  --> u : Wait n G (ρ.P t) (ρ.Q t) ∧ ρ.L (Wait n G) t
  --> v : (Held n G (ρ.P t) (ρ.Q t) ∧ ρ.L (Held n G) t) ∧ Held n G (ρ.Q t) (ρ.Q (ρ.r t)) ∧ ρ.R (Held n G) (t + 1)
  · exact u.1.imp (⟨e.1, ·⟩) (.imp fun _ h => ⟨h.2.2.1.b, h.1, .inl ⟨e.1, h.2⟩⟩)
  --> l : θ (ρ.P t) < θ (ρ.Q t)
  --> e : ρ.m t = 1 ∧ ρ.P (t + 1) = ρ.P (ρ.l t) ∧ ρ.Q (t + 1) = ρ.Q t ∧ ∀ (X : Gph), (ρ.L X t ↔ X (ρ.P (ρ.l t)) (ρ.P t) ∧ ρ.L X (t + 1)) ∧ (ρ.R X (t + 1) ↔ ρ.R X t)
  --> a : ar (ρ.P (ρ.l t)) (ρ.P t) (ρ.Q t) = 1;  c : θ (ρ.P (ρ.l t)) < θ (ρ.P t)
  --> v : ρ.L (Held n G) (t + 1) ∧ Held n G (ρ.P (ρ.l t)) (ρ.Q t) ∧ ρ.R (Held n G) t
  all_goals have w := v.2.1 (.symm ⟨_, ar_rot (ar_rot a)⟩)
  --> w : Firm n G (ρ.P (ρ.l t)) (ρ.Q t)
  · exact .inr ⟨_, w.1.a, ar_rot a, .inr ⟨w, .inl ⟨e.1, c⟩⟩⟩
  --> e : ρ.m t = 2 ∧ ρ.P (t + 1) = ρ.P t ∧ ∀ (X : Gph), (ρ.L X (t + 1) ↔ ρ.L X t) ∧ (ρ.R X (t + 1) ↔ X (ρ.Q (t + 1)) (ρ.Q t) ∧ ρ.R X t)
  --> a : ar (ρ.P t) (ρ.Q t) (ρ.Q (t + 1)) = 1;  c : θ (ρ.P t) < θ (ρ.Q (t + 1))
  --> d : θ (ρ.Q (t + 1)) < θ (ρ.Q t);  u : ρ.L (Wait n G) t
  --> v : ρ.L (Held n G) t ∧ Held n G (ρ.P t) (ρ.Q (t + 1)) ∧ Held n G (ρ.Q (t + 1)) (ρ.Q t) ∧ ρ.R (Held n G) t
  --> w : Firm n G (ρ.P t) (ρ.Q (t + 1))
  · exact .inr ⟨_, w.1.b, a, .inr ⟨v.2.2.1 (.symm ⟨_, ar_rot a⟩), .inr ⟨e.1, c, d, w⟩⟩⟩

theorem Fits.unique (f : ρ.Fits G) (g : σ.Fits G) (h : t < t1) (e : ρ.P t = σ.P t ∧ ρ.Q t = σ.Q t) : ρ.m t = σ.m t := by
  rcases lt_or_ge t t0 with k | k
  --> k : t < t0
  · rw [ρ.pos.2.2 t k, σ.pos.2.2 t k]
  --> k : t0 ≤ t
  have u := f.apex h k; have v := g.apex h k
  --> u : ρ.m t = 0 ∧ Roof n (ρ.P t) (ρ.Q t) ∨ ∃ c, Box n c ∧ ar (ρ.P t) (ρ.Q t) c = 1 ∧ (ρ.m t = 0 ∧ θ (ρ.Q t) < θ c ∧ Firm n G (ρ.P t) c ∨ Firm n G c (ρ.Q t) ∧ (ρ.m t = 1 ∧ θ c < θ (ρ.P t) ∨ ρ.m t = 2 ∧ θ (ρ.P t) < θ c ∧ θ c < θ (ρ.Q t) ∧ Firm n G (ρ.P t) c))
  --> v : σ.m t = 0 ∧ Roof n (σ.P t) (σ.Q t) ∨ ∃ c, Box n c ∧ ar (σ.P t) (σ.Q t) c = 1 ∧ (σ.m t = 0 ∧ θ (σ.Q t) < θ c ∧ Firm n G (σ.P t) c ∨ Firm n G c (σ.Q t) ∧ (σ.m t = 1 ∧ θ c < θ (σ.P t) ∨ σ.m t = 2 ∧ θ (σ.P t) < θ c ∧ θ c < θ (σ.Q t) ∧ Firm n G (σ.P t) c))
  have l := (σ.le t h.le).2.2.2.1
  --> l : θ (σ.P t) < θ (σ.Q t)
  rw [e.1, e.2] at u
  --> u : ρ.m t = 0 ∧ Roof n (σ.P t) (σ.Q t) ∨ ∃ c, Box n c ∧ ar (σ.P t) (σ.Q t) c = 1 ∧ (ρ.m t = 0 ∧ θ (σ.Q t) < θ c ∧ Firm n G (σ.P t) c ∨ Firm n G c (σ.Q t) ∧ (ρ.m t = 1 ∧ θ c < θ (σ.P t) ∨ ρ.m t = 2 ∧ θ (σ.P t) < θ c ∧ θ c < θ (σ.Q t) ∧ Firm n G (σ.P t) c))
  have := fun a b u v => @Firm.apex n a b _ _ G u v l
  --> this : ∀ (a b : Pt), Firm n G a (σ.Q t) → Firm n G (σ.P t) b → ar (σ.P t) (σ.Q t) a = 1 → ar (σ.P t) (σ.Q t) b = 1 → θ b ≤ θ a
  have := fun c u => @Roof.le n c _ _ u l.le
  --> this : ∀ (c : Pt), Roof n (σ.P t) (σ.Q t) → Box n c → ar (σ.P t) (σ.Q t) c ≤ 0
  grind (splits := 40) only

end Run
end Lo

end

section -- Up.Full


namespace Up
variable {a b c o p q r s z t : Pt} {n : ℕ} {G T : Gph}

/-- A triangulation that contains `G`, and in which no other edge can be flipped to a shorter one. -/
structure Full (n : ℕ) (t : Pt) (G T : Gph) : Prop extends Gr n T where
  le : G ≤ T
  ex {p q : Pt} (a b : Pt) : Box n p → Box n q → Prim p q →
    (∀ r s, T r s → Cross p q r s → r = a ∧ s = b ∧ ¬G a b ∧ |dt p t - dt q t| < |dt a t - dt b t|) → T p q

open Finset Real in
theorem full (g : Gr n G) (t) : ∃ T, Full n t G T := by
  classical
  obtain ⟨S, m⟩ : ∃ S : Finset Pt, ∀ p, Box n p → p ∈ S := ⟨Icc 0 (n, n), by simp +contextual [Box, Prod.le_def]⟩
  obtain ⟨w, w0, w1, w2⟩ : ∃ w : Pt → Pt → ℝ, (∀ p q, 0 < w p q) ∧ (∀ p q, w p q = w q p) ∧
      ∀ p q a b, |dt p t - dt q t| < |dt a t - dt b t| ↔ w a b < w p q :=
    ⟨fun p q => exp (-(|dt p t - dt q t| : ℤ)), by simp [exp_pos], by simp [abs_sub_comm], by simp [-Int.cast_abs]⟩
  obtain ⟨⟨T, h⟩, l, mx⟩ := exists_max_image {T : {T // Gr n T} | G ≤ T.1}
    (fun T => ∑ e ∈ S ×ˢ S, if T.1 e.1 e.2 then w e.1 e.2 else 0) ⟨⟨G, g⟩, by simp⟩
  --> T : Gph;  h : Gr n T;  l : ⟨T, h⟩ ∈ {T | G ≤ ↑T}
  --> mx : ∀ x' ∈ {T | G ≤ ↑T}, (∑ e ∈ S ×ˢ S, if ↑x' e.1 e.2 then w e.1 e.2 else 0) ≤ ∑ e ∈ S ×ˢ S, if ↑⟨T, h⟩ e.1 e.2 then w e.1 e.2 else 0
  simp only [mem_filter_univ] at l mx
  --> l : G ≤ T
  --> mx : ∀ (x' : { T // Gr n T }), G ≤ ↑x' → … ≤ ∑ x ∈ S ×ˢ S, if T x.1 x.2 then w x.1 x.2 else 0
  refine ⟨T, h, l, fun {p q} a b bp bq pr k => by_contra fun np => ?_⟩
  --> p q a b : Pt;  bp : Box n p;  bq : Box n q;  pr : Prim p q
  --> k : ∀ (r s : Pt), T r s → Cross p q r s → r = a ∧ s = b ∧ ¬G a b ∧ |dt p t - dt q t| < |dt a t - dt b t|
  --> np : ¬T p q  ⊢ False
  simp only [w2] at k; clear w2
  --> k : ∀ (r s : Pt), T r s → Cross p q r s → r = a ∧ s = b ∧ ¬G a b ∧ w a b < w p q
  have sy := @h.symm
  --> sy : ∀ {p q : Pt}, T p q → T q p
  refine (mx ⟨fun r s => Same p q r s ∨ T r s ∧ ¬Cross p q r s ∧ ¬Cross p q s r, ?_, ?_, ?_, ?_⟩ ?_).not_gt ?_ <;> clear mx
  --> ⊢ ∀ {p_1 q_1 : Pt}, Same p q p_1 q_1 ∨ T p_1 q_1 ∧ ¬Cross p q p_1 q_1 ∧ ¬Cross p q q_1 p_1 → Same p q q_1 p_1 ∨ T q_1 p_1 ∧ ¬Cross p q q_1 p_1 ∧ ¬Cross p q p_1 q_1
  · grind only
  --> ⊢ ∀ {p_1 q_1 : Pt}, Same p q p_1 q_1 ∨ T p_1 q_1 ∧ ¬Cross p q p_1 q_1 ∧ ¬Cross p q q_1 p_1 → Box n p_1
  · have := @h.box; /-> this : ∀ {p q : Pt}, T p q → Box n p -/ grind only
  --> ⊢ ∀ {p_1 q_1 : Pt}, Same p q p_1 q_1 ∨ T p_1 q_1 ∧ ¬Cross p q p_1 q_1 ∧ ¬Cross p q q_1 p_1 → Prim p_1 q_1
  · have := @h.prim; have := pr.symm; /-> this✝ : ∀ {p q : Pt}, T p q → Prim p q;  this : Prim q p -/ grind only
  --> ⊢ ∀ {p_1 q_1 r s : Pt}, Same p q p_1 q_1 ∨ T p_1 q_1 ∧ ¬Cross p q p_1 q_1 ∧ ¬Cross p q q_1 p_1 → Same p q r s ∨ T r s ∧ ¬Cross p q r s ∧ ¬Cross p q s r → ¬Cross p_1 q_1 r s
  · rintro _ _ _ _ (u | u) (v | v) c
    --> u : Same p q p✝ q✝;  v : Same p q r✝ s✝;  c : Cross p✝ q✝ r✝ s✝  ⊢ False
    · clear * - u v c; grind [Cross, ar]
    --> u : Same p q p✝ q✝;  v : T r✝ s✝ ∧ ¬Cross p q r✝ s✝ ∧ ¬Cross p q s✝ r✝;  c : Cross p✝ q✝ r✝ s✝
    --> ⊢ False
    iterate 2 have := c.rot; have := c.rev; have := this.rot; grind only
    --> u : T p✝ q✝ ∧ ¬Cross p q p✝ q✝ ∧ ¬Cross p q q✝ p✝;  v : T r✝ s✝ ∧ ¬Cross p q r✝ s✝ ∧ ¬Cross p q s✝ r✝
    --> c : Cross p✝ q✝ r✝ s✝  ⊢ False
    exact h.nc u.1 v.1 c
  --> ⊢ G ≤ ↑⟨fun r s => Same p q r s ∨ T r s ∧ ¬Cross p q r s ∧ ¬Cross p q s r, ⋯⟩
  · intro r s e; have := l _ _ e; have := g.symm e; /-> r s : Pt;  e : G r s;  this✝ : T r s;  this : G s r  ⊢ ↑⟨fun r s => Same p q r s ∨ T r s ∧ ¬Cross p q r s ∧ ¬Cross p q s r, ⋯⟩ r s -/ grind only
  --> ⊢ (∑ x ∈ S ×ˢ S, if T x.1 x.2 then w x.1 x.2 else 0) < ∑ e ∈ S ×ˢ S, if ↑⟨fun r s => Same p q r s ∨ T r s ∧ ¬Cross p q r s ∧ ¬Cross p q s r, ⋯⟩ e.1 e.2 then w e.1 e.2 else 0
  obtain ⟨d, d0, d1, d2⟩ : ∃ d, 0 ≤ d ∧ d < w p q ∧ (w a b < w p q → d = w a b) := ⟨if w a b < w p q then w a b else 0, by grind⟩
  refine lt_of_lt_of_le ?_ (sum_le_sum (f := fun e => (if T e.1 e.2 then w e.1 e.2 else 0) + (if e = (p, q) then w p q else 0) +
    (if e = (q, p) then w p q else 0) - (if e = (a, b) then d else 0) - (if e = (b, a) then d else 0)) ?_)
  --> ⊢ … < ∑ i ∈ S ×ˢ S, (((((if T i.1 i.2 then w i.1 i.2 else 0) + if i = (p, q) then w p q else 0) + if i = (q, p) then w p q else 0) - if i = (a, b) then d else 0) - if i = (b, a) then d else 0)
  · simp [sum_add_distrib, m, bp, bq]; /-> ⊢ … < ((∑ x ∈ S ×ˢ S, if T x.1 x.2 then w x.1 x.2 else 0) + w p q + w p q - if a ∈ S ∧ b ∈ S then d else 0) - if b ∈ S ∧ a ∈ S then d else 0 -/ split_ifs <;> linarith
  --> ⊢ ∀ i ∈ S ×ˢ S, (((((if T i.1 i.2 then w i.1 i.2 else 0) + if i = (p, q) then w p q else 0) + if i = (q, p) then w p q else 0) - if i = (a, b) then d else 0) - if i = (b, a) then d else 0) ≤ if … i.1 i.2 then w i.1 i.2 else 0
  rintro ⟨r, s⟩ -
  --> r s : Pt
  --> ⊢ (((((if T (r, s).1 (r, s).2 then w (r, s).1 (r, s).2 else 0) + if (r, s) = (p, q) then w p q else 0) + if (r, s) = (q, p) then w p q else 0) - if (r, s) = (a, b) then d else 0) - if (r, s) = (b, a) then d else 0) ≤ if … (r, s).1 (r, s).2 then w (r, s).1 (r, s).2 else 0
  have : p ≠ q := by rintro rfl; /-> bq : Box n p;  pr : Prim p p;  np : ¬T p p;  k : ∀ (r s : Pt), T r s → Cross p p r s → r = a ∧ s = b ∧ ¬G a b ∧ w a b < w p p;  d1 : d < w p p;  d2 : w a b < w p p → d = w a b  ⊢ False -/ simp [Prim, ar] at pr
  dsimp only; /-> ⊢ (((((if T r s then w r s else 0) + …) + …) - if (r, s) = (a, b) then d else 0) - if (r, s) = (b, a) then d else 0) ≤ if … then w r s else 0 -/ grind (splits := 40) only

def Lb (T : Gph) (p q c) := ∃ r s, T r s ∧ ar r s q < 0 ∧ 0 < ar r s c ∧ ar p r c ≤ 0 ∧ 0 < ar p s c ∧ ar p q r ≤ 0 ∧ 0 < ar p q s
def Rb (T : Gph) (p q c) := ∃ r s, T r s ∧ ar r s c < 0 ∧ 0 < ar r s p ∧ ar r q c ≤ 0 ∧ 0 < ar s q c ∧ ar p q r ≤ 0 ∧ 0 < ar p q s

theorem lb_rb (g : Gr n T) (h : ar p q c = 1) : Lb T p q c → ¬Rb T p q (c + q - p) := by
  rintro ⟨r, s, e, a1, a2, a3, a4, a5, a6⟩ ⟨u, v, f, b1, b2, b3, b4, b5, b6⟩
  --> r s : Pt;  e : T r s;  a1 : ar r s q < 0;  a2 : 0 < ar r s c;  a3 : ar p r c ≤ 0;  a4 : 0 < ar p s c
  --> a5 : ar p q r ≤ 0;  a6 : 0 < ar p q s;  u v : Pt;  f : T u v;  b1 : ar u v (c + q - p) < 0
  --> b2 : 0 < ar u v p;  b3 : ar u q (c + q - p) ≤ 0;  b4 : 0 < ar v q (c + q - p);  b5 : ar p q u ≤ 0
  --> b6 : 0 < ar p q v  ⊢ False
  apply g.nc e f
  --> ⊢ Cross r s u v
  frame h
  --> X Y A B C : Pt → ℤ;  h : True;  a1 : -((X s - X r) * Y r) - (Y s - Y r) * (1 - X r) < 0
  --> a2 : 0 < (X s - X r) * (1 - Y r) - -((Y s - Y r) * X r);  a3 : X r ≤ 0;  a4 : 0 < X s;  a5 : Y r ≤ 0
  --> a6 : 0 < Y s;  b1 : (X v - X u) * (1 - Y u) - (Y v - Y u) * (1 - X u) < 0
  --> b2 : 0 < -((X v - X u) * Y u) - -((Y v - Y u) * X u)
  --> b3 : (1 - X u) * (1 - Y u) - -(Y u * (1 - X u)) ≤ 0
  --> b4 : 0 < (1 - X v) * (1 - Y v) - -(Y v * (1 - X v));  b5 : Y u ≤ 0;  b6 : 0 < Y v
  --> ⊢ (X s - X r) * (Y u - Y r) - (Y s - Y r) * (X u - X r) < 0 ∧ 0 < (X s - X r) * (Y v - Y r) - (Y s - Y r) * (X v - X r) ∧ (X v - X u) * (Y s - Y u) - (Y v - Y u) * (X s - X u) < 0 ∧ 0 < (X v - X u) * (Y r - Y u) - (Y v - Y u) * (X r - X u)
  have x : 0 ≤ X s - X r := by omega
  have y : 0 ≤ Y s - Y r := by omega
  have x' : 0 ≤ X u - X v := by linarith
  have y' : 0 ≤ Y v - Y u := by omega
  exact ⟨by nlinarith only [a1, x, y, b3, b5], by nlinarith only [a2, x, y, b4, b6],
    by nlinarith only [b1, x', y', a4, a6], by nlinarith only [b2, x', y', a3, a5]⟩

theorem cut (e : T r s) (e' : T s r) (h : ar p q c = 1) : Cross c q r s → Cross c p r s → Lb T p q c ∨ Rb T p q c := by
  rintro ⟨a1, a2, a3, a4⟩ ⟨b1, b2, b3, -⟩
  --> a1 : ar c q r < 0;  a2 : 0 < ar c q s;  a3 : ar r s q < 0;  a4 : 0 < ar r s c;  b1 : ar c p r < 0
  --> b2 : 0 < ar c p s;  b3 : ar r s p < 0
  refine (le_or_gt (ar p q r) 0).imp (fun k => ⟨r, s, e, ?_, ?_, ?_, ?_, ?_, ?_⟩) (fun k => ⟨s, r, e', ?_, ?_, ?_, ?_, ?_, ?_⟩) <;>
    frame h <;> nlinarith

theorem Full.apex (g : Full n t G T) (e : T p q) (b : Box n z) (h : 0 < ar p q z) : ∃ c, ar p q c = 1 ∧ T p c ∧ T q c := by
  obtain ⟨o, ho⟩ := g.prim e
  --> o : Pt;  ho : ar p q o = 1
  have bp := g.box e; have bq := g.box' e
  --> bp : Box n p;  bq : Box n q
  have fin : {c | Box n c ∧ ar p q c = 1}.Finite := (Set.finite_Icc 0 ((n, n) : Pt)).subset fun _ => by simp +contextual [Box, Prod.le_def]
  have mv (c) : ar p (c + q - p) o = ar p c o + 1 ∧ ar p (c + p - q) o = ar p c o - 1 ∧
      ar p q (c + q - p) = ar p q c ∧ ar p q (c + p - q) = ar p q c := by frame ho; /-> X Y A B C : Pt → ℤ;  h : 0 < Y z;  ho : True;  fin : {c | Box n c ∧ Y c = 1}.Finite  ⊢ True ∧ True ∧ True ∧ True -/ simp
  obtain ⟨a, ⟨ba, ha⟩, mn⟩ := Set.exists_min_image _ (ar p · o) fin (by
    --> ⊢ {c | Box n c ∧ ar p q c = 1}.Nonempty
    obtain ⟨k, k1, k2⟩ : ∃ k, k * ar p q z ≤ -ar p z o ∧ -ar p z o < (k + 1) * ar p q z :=
      ⟨_, Int.ediv_mul_le _ h.ne', Int.lt_ediv_add_one_mul_self _ h⟩
    obtain ⟨c, c1, c2⟩ : ∃ c, ar p q c = ar p q o ∧ ar p c o = -k * ar p q o := ⟨o + k • (p - q), by simp [ar]; /-> ⊢ (q.1 - p.1) * (o.2 + k * (p.2 - q.2) - p.2) - (q.2 - p.2) * (o.1 + k * (p.1 - q.1) - p.1) = (q.1 - p.1) * (o.2 - p.2) - (q.2 - p.2) * (o.1 - p.1) ∧ (o.1 + k * (p.1 - q.1) - p.1) * (o.2 - p.2) - (o.2 + k * (p.2 - q.2) - p.2) * (o.1 - p.1) = -(k * ((q.1 - p.1) * (o.2 - p.2) - (q.2 - p.2) * (o.1 - p.1))) -/ grind⟩
    refine ⟨c, bp.hull bq b ?_, c1.trans ho⟩
    --> ⊢ 0 < ar p q z ∧ 0 ≤ ar c q z ∧ 0 ≤ ar p c z ∧ 0 ≤ ar p q c
    frame ho; rw [c1, c2]; /-> X Y A B C : Pt → ℤ;  h : 0 < Y z;  ho : True;  fin : {c | Box n c ∧ Y c = 1}.Finite;  mv : ∀ (c : Pt), True ∧ True ∧ True ∧ True;  k1 : k * Y z ≤ -X z;  k2 : -X z < (k + 1) * Y z;  c1 : Y c = 1;  c2 : X c = -k  ⊢ 0 < Y z ∧ 0 ≤ (1 - -k) * (Y z - 1) - -(1 * (X z - -k)) ∧ 0 ≤ -k * Y z - 1 * X z ∧ 0 ≤ 1 -/ refine ⟨?_, ?_, ?_, ?_⟩ <;> linarith)
  --> a : Pt;  mn : ∀ b ∈ {c | Box n c ∧ ar p q c = 1}, ar p a o ≤ ar p b o;  ba : Box n a
  --> ha : ar p q a = 1
  obtain ⟨c, ⟨⟨bc, hc⟩, R⟩, mx⟩ := Set.exists_max_image _ (ar p · o) (fin.sep (¬Rb T p q ·)) ⟨a, ⟨ba, ha⟩, fun ⟨r, s, e, k⟩ => by
    --> x✝ : Rb T p q a;  r s : Pt;  e : T r s
    --> k : ar r s a < 0 ∧ 0 < ar r s p ∧ ar r q a ≤ 0 ∧ 0 < ar s q a ∧ ar p q r ≤ 0 ∧ 0 < ar p q s  ⊢ False
    simpa [mv] using mn (a + p - q) ⟨bp.hull ba (g.box' e) (by clear mn mv; frame ha; grind only), by simp [mv, ha]⟩⟩
  --> c : Pt;  mx : ∀ b ∈ {a | a ∈ {c | Box n c ∧ ar p q c = 1} ∧ ¬Rb T p q a}, ar p b o ≤ ar p c o
  --> R : ¬Rb T p q c;  bc : Box n c;  hc : ar p q c = 1
  clear mn
  have L : ¬Lb T p q c := fun l => by
    --> l : Lb T p q c  ⊢ False
    have ⟨r, s, e, k⟩ := l
    --> r s : Pt;  e : T r s
    --> k : ar r s q < 0 ∧ 0 < ar r s c ∧ ar p r c ≤ 0 ∧ 0 < ar p s c ∧ ar p q r ≤ 0 ∧ 0 < ar p q s
    simpa [mv] using mx (c + q - p) ⟨⟨bc.hull bq (g.box' e) (by clear mx mv; frame hc; grind only), by simp [mv, hc]⟩, lb_rb g.1 hc l⟩
  have ct {r s} (e : T r s) (a b) := (cut e (g.symm e) hc a b).elim L R
  --> ct : ∀ {r s : Pt}, T r s → Cross c q r s → Cross c p r s → False
  have h1 := ar_rot hc; have h2 := ar_rot h1
  --> h1 : ar q c p = 1;  h2 : ar c p q = 1
  refine ⟨c, hc, g.symm (g.ex 0 0 bc bp ⟨_, h2⟩ fun r s f k => ?_), g.ex 0 0 bq bc ⟨_, h1⟩ fun r s f k => ?_⟩ <;> exfalso
  --> r s : Pt;  f : T r s;  k : Cross c p r s  ⊢ False
  · rcases exit h2 k (g.prim f) with u | u | rfl
    --> u : Cross c q r s
    exacts [ct f u k, g.nc (g.symm e) f u, R ⟨_, _, g.symm f, by clear * - hc k; frame hc; /-> X Y A B C : Pt → ℤ;  k : - -X r < 0 ∧ 0 < -0 - -1 ∧ -((1 - X r) * Y r) - - -(Y r * X r) < 0 ∧ 0 < (1 - X r) * (1 - Y r) - - -(Y r * X r);  hc : True  ⊢ X r - 1 - -Y r < 0 ∧ 0 < - -Y r ∧ - -0 ≤ 0 ∧ 0 < (1 - X r) * (1 - Y r) - - -(Y r * X r) ∧ 0 ≤ 0 ∧ 0 < Y r -/ grind only⟩]
  --> r s : Pt;  f : T r s;  k : Cross q c r s  ⊢ False
  · rcases exit h1 k (g.prim f) with u | u | rfl
    --> u : Cross q p r s
    exacts [g.nc (g.symm e) f u, ct (g.symm f) k.rev u.rev, L ⟨_, _, g.symm f, by clear * - hc k; frame hc; /-> X Y A B C : Pt → ℤ;  k : -Y r - (X r - 1) < 0 ∧ 0 < - -1 ∧ -(X r * (1 - Y r)) - - -(Y r * X r) < 0 ∧ 0 < - -(X r * Y r) - -(Y r * (1 - X r));  hc : True  ⊢ -Y r < 0 ∧ 0 < X r ∧ 0 ≤ 0 ∧ 0 < X r ∧ 0 ≤ 0 ∧ 0 < Y r -/ grind only⟩]

theorem Full.forced (g : Full n t G T) (h : ar o p q = 1) (e : c = o + q - p) (l : dt o t < dt p t) (l' : dt p t < dt q t)
    (a1 : T o p) (a2 : T p q) (a3 : T o c) (a4 : T q c) (a5 : T o q) : G o q := by
  obtain ⟨h1, h2, h3, h4⟩ : ar c p q = 1 ∧ ar p c o = 1 ∧ Cross c p o q ∧ |dt c t - dt p t| < |dt o t - dt q t| := by
    subst e; frame h; /-> a3 : T o (o + q - p);  a4 : T q (o + q - p);  X Y A B C : Pt → ℤ;  h : True;  l : C t < A t + C t;  l' : A t < B t  ⊢ - - - -1 = 1 ∧ - -1 = 1 ∧ (-(1 - -1) - - - -1 < 0 ∧ 0 < - - - -1 ∧ -1 < 0 ∧ 0 < - -1) ∧ |-A t + B t + C t - (A t + C t)| < |C t - (B t + C t)| -/ grind
  by_contra n
  --> g : Full n✝ t G T;  n : ¬G o q  ⊢ False
  refine g.nc (g.ex o q (g.box' a3) (g.box a2) ⟨_, h1⟩ fun r s f k => ⟨?_, ?_, n, h4⟩) a5 h3
  --> r s : Pt;  f : T r s;  k : Cross c p r s  ⊢ r = o
  · have f := g.symm f
    --> f : T s r
    exact ((exit h2 k.rev (g.prim f)).resolve_left (g.nc (g.symm a1) f)).resolve_left (g.nc a3 f)
  --> r s : Pt;  f : T r s;  k : Cross c p r s  ⊢ s = q
  · exact ((exit h1 k (g.prim f)).resolve_left (g.nc (g.symm a4) f)).resolve_left (g.nc (g.symm a2) f)

def Done (n t) (T : Gph) (o p) := ∀ z, Box n z → 0 < ar o p z → ∃ c, ar o p c = 1 ∧ T o c ∧ dt p t < dt c t

theorem Done.merge (d : Done n t T o p) (g : Gr n T) (e : T o p) (l1 : dt o t < dt p t) (l2 : dt p t < dt q t) (l3 : dt c t < dt p t)
    (h : ar p q c = 1) (a : T p c) (b : T q c) : c = o := by
  rcases lt_trichotomy (ar o p c) 0 with k | k | k
  --> k : ar o p c < 0
  · refine (g.nc b e ?_).elim
    --> ⊢ Cross q c o p
    have : 0 < ar p q o := by frame h; /-> X Y A B C : Pt → ℤ;  l1 : A t * X o + B t * Y o + C t < C t;  l2 : C t < A t + C t;  l3 : B t + C t < C t;  h : True;  k : -(X o * (1 - Y o)) - - -(Y o * X o) < 0  ⊢ 0 < Y o -/ nlinarith
    frame h; /-> X Y A B C : Pt → ℤ;  l1 : A t * X o + B t * Y o + C t < C t;  l2 : C t < A t + C t;  l3 : B t + C t < C t;  h : True;  k : -(X o * (1 - Y o)) - - -(Y o * X o) < 0;  this : 0 < Y o  ⊢ -Y o - (X o - 1) < 0 ∧ 0 < - -1 ∧ -(X o * (1 - Y o)) - - -(Y o * X o) < 0 ∧ 0 < - -(X o * Y o) - -(Y o * (1 - X o)) -/ refine ⟨?_, ?_, ?_, ?_⟩ <;> linarith
  --> k : ar o p c = 0
  · obtain ⟨z, u⟩ := (g.prim e).symm
    --> z : Pt;  u : ar p o z = 1
    frame h
    --> X Y A B C : Pt → ℤ;  l1 : A t * X o + B t * Y o + C t < C t;  l2 : C t < A t + C t
    --> l3 : B t + C t < C t;  h : True;  k : -(X o * (1 - Y o)) - - -(Y o * X o) = 0
    --> u : X o * Y z - Y o * X z = 1  ⊢ 0 = X o ∧ 1 = Y o
    have k : X o = 0 := by linarith
    rw [k] at u l1 ⊢
    --> l1 : A t * 0 + B t * Y o + C t < C t;  u : 0 * Y z - Y o * X z = 1  ⊢ 0 = 0 ∧ 1 = Y o
    rcases unit_of (x := Y o) (y := -X z) (by linarith) with v | v <;> rw [v] at l1 <;> omega
  --> k : 0 < ar o p c
  · obtain ⟨z, u, v, w⟩ := d c (g.box' a) k
    --> z : Pt;  u : ar o p z = 1;  v : T o z;  w : dt p t < dt z t
    refine (g.nc v a ?_).elim
    --> ⊢ Cross o z p c
    clear h l2
    have : 0 < ar p z c := by frame ar_rot u; /-> X Y A B C : Pt → ℤ;  l1 : B t + C t < C t;  l3 : A t * X c + B t * Y c + C t < C t;  k : 0 < - -X c;  u : -0 - -1 = 1;  w : C t < A t + C t  ⊢ 0 < Y c -/ nlinarith
    frame ar_rot u; /-> X Y A B C : Pt → ℤ;  l1 : B t + C t < C t;  l3 : A t * X c + B t * Y c + C t < C t;  k : 0 < - -X c;  u : -0 - -1 = 1;  w : C t < A t + C t;  this : 0 < Y c  ⊢ -1 < 0 ∧ 0 < Y c - 1 - -X c ∧ -Y c < 0 ∧ 0 < X c -/ refine ⟨?_, ?_, ?_, ?_⟩ <;> linarith

/-- The middle of `r s` is at least `k` above `p q`. -/
def Ab (t : Pt) (k : ℤ) (p q : Pt) : Gph := fun r s => 2 * dt p t < dt r t + dt s t ∧ dt r t + dt s t ≤ 2 * dt q t ∧ k ≤ ar p q r + ar p q s

theorem not_mid (e : Prim r s) (c) : s ≠ c + c - r := by
  rintro rfl
  --> e : Prim r (c + c - r)  ⊢ False
  obtain ⟨z, h⟩ := e
  --> z : Pt;  h : ar r (c + c - r) z = 1
  have : ar r (c + c - r) z = 2 * ar r c z := by simp [ar]; /-> ⊢ (c.1 + c.1 - r.1 - r.1) * (z.2 - r.2) - (c.2 + c.2 - r.2 - r.2) * (z.1 - r.1) = 2 * ((c.1 - r.1) * (z.2 - r.2) - (c.2 - r.2) * (z.1 - r.1)) -/ ring
  omega

theorem Ab.strict (h : Ab t 0 p q r s) (e : Prim p q) (f : Prim r s) : Same p q r s ∨ Ab t 1 p q r s ∨ Cross p q r s ∨ Cross p q s r := by
  obtain ⟨h1, h2, h3⟩ := h
  --> h1 : 2 * dt p t < dt r t + dt s t;  h2 : dt r t + dt s t ≤ 2 * dt q t;  h3 : 0 ≤ ar p q r + ar p q s
  obtain ⟨c, e⟩ := e
  --> c : Pt;  e : ar p q c = 1
  obtain h | h := h3.lt_or_eq
  --> h : 0 < ar p q r + ar p q s
  · exact .inr (.inl ⟨h1, h2, h⟩)
  --> h : 0 = ar p q r + ar p q s
  have u : ar p q s = -ar p q r := by omega
  have v : ar p s c = 1 - ar p r c := by
    have : ¬s = _ := not_mid f q
    --> this : ¬s = q + q - r
    frame e
    --> X Y A B C : Pt → ℤ;  h1 : 2 * C t < A t * X r + B t * Y r + C t + (A t * X s + B t * Y s + C t)
    --> h2 : A t * X r + B t * Y r + C t + (A t * X s + B t * Y s + C t) ≤ 2 * (A t + C t)
    --> h3 : 0 ≤ Y r + Y s;  e : True;  h : 0 = Y r + Y s;  u : Y s = -Y r
    --> this : ¬(X s = 1 + 1 - X r ∧ Y s = -Y r)  ⊢ X s = 1 - X r
    rw [u] at h1 h2
    --> h1 : 2 * C t < A t * X r + B t * Y r + C t + (A t * X s + B t * -Y r + C t)
    --> h2 : A t * X r + B t * Y r + C t + (A t * X s + B t * -Y r + C t) ≤ 2 * (A t + C t)
    have : 0 < A t := by linarith
    have : 0 < X r + X s := by nlinarith
    have : X r + X s ≤ 2 := by nlinarith
    omega
  refine (eq_or_ne (ar p q r) 0).imp (fun w => f.same e w (by omega) (by omega) (by omega)) fun w => .inr ?_
  --> w : ar p q r ≠ 0  ⊢ Cross p q r s ∨ Cross p q s r
  frame e; rw [u, v]; ring_nf; /-> X Y A B C : Pt → ℤ;  h1 : 2 * C t < A t * X r + B t * Y r + C t + (A t * X s + B t * Y s + C t);  h2 : A t * X r + B t * Y r + C t + (A t * X s + B t * Y s + C t) ≤ 2 * (A t + C t);  h3 : 0 ≤ Y r + Y s;  e : True;  h : 0 = Y r + Y s;  u : Y s = -Y r;  v : X s = 1 - X r;  w : Y r ≠ 0  ⊢ Y r < 0 ∧ 0 < -Y r ∧ Y r < 0 ∧ 0 < -Y r ∨ -Y r < 0 ∧ 0 < Y r ∧ -Y r < 0 ∧ 0 < Y r -/ omega

theorem Ab.merge (h : ar o p q = 1) (l : dt o t < dt p t) (l' : dt p t < dt q t) : Ab t 1 o p r s ∨ Ab t 1 p q r s → Ab t 0 o q r s := by
  rintro (⟨a, b, c⟩ | ⟨a, b, c⟩) <;> refine ⟨by omega, by omega, ?_⟩ <;> frame ar_rot h
  --> X Y A B C : Pt → ℤ;  h : -0 - -1 = 1;  l : B t + C t < C t;  l' : C t < A t + C t
  --> a : 2 * (B t + C t) < A t * X r + B t * Y r + C t + (A t * X s + B t * Y s + C t)
  --> b : A t * X r + B t * Y r + C t + (A t * X s + B t * Y s + C t) ≤ 2 * C t;  c : 1 ≤ - -X r + - -X s
  --> ⊢ 0 ≤ Y r - 1 - -X r + (Y s - 1 - -X s)
  · have : 0 < X r + X s := by linarith
    have : 0 < Y r + Y s := by nlinarith
    linarith
  --> X Y A B C : Pt → ℤ;  h : -0 - -1 = 1;  l : B t + C t < C t;  l' : C t < A t + C t
  --> a : 2 * C t < A t * X r + B t * Y r + C t + (A t * X s + B t * Y s + C t)
  --> b : A t * X r + B t * Y r + C t + (A t * X s + B t * Y s + C t) ≤ 2 * (A t + C t);  c : 1 ≤ Y r + Y s
  --> ⊢ 0 ≤ Y r - 1 - -X r + (Y s - 1 - -X s)
  · have : 0 < X r + X s := by nlinarith
    linarith

theorem Ab.split (h : ar p q c = 1) (l : dt p t < dt c t) (l' : dt c t < dt q t) : Ab t 1 p q r s → Ab t 0 p c r s ∨ Ab t 0 c q r s := by
  rintro ⟨a, b, d⟩
  --> a : 2 * dt p t < dt r t + dt s t;  b : dt r t + dt s t ≤ 2 * dt q t;  d : 1 ≤ ar p q r + ar p q s
  refine (le_or_gt _ _).imp (fun k => ⟨a, k, ?_⟩) (fun k => ⟨k, b, ?_⟩) <;> frame ar_rot (ar_rot h) <;> by_contra! w
  --> X Y A B C : Pt → ℤ;  h : - -1 = 1;  l : A t + C t < C t;  l' : C t < B t + C t
  --> a : 2 * (A t + C t) < A t * X r + B t * Y r + C t + (A t * X s + B t * Y s + C t)
  --> b : A t * X r + B t * Y r + C t + (A t * X s + B t * Y s + C t) ≤ 2 * (B t + C t)
  --> d : 1 ≤ -Y r - (X r - 1) + (-Y s - (X s - 1))
  --> k : A t * X r + B t * Y r + C t + (A t * X s + B t * Y s + C t) ≤ 2 * C t;  w : -Y r + -Y s < 0
  --> ⊢ False
  · have : 0 < Y r + Y s := by linarith
    have : 0 < X r + X s := by nlinarith
    linarith
  --> X Y A B C : Pt → ℤ;  h : - -1 = 1;  l : A t + C t < C t;  l' : C t < B t + C t
  --> a : 2 * (A t + C t) < A t * X r + B t * Y r + C t + (A t * X s + B t * Y s + C t)
  --> b : A t * X r + B t * Y r + C t + (A t * X s + B t * Y s + C t) ≤ 2 * (B t + C t)
  --> d : 1 ≤ -Y r - (X r - 1) + (-Y s - (X s - 1))
  --> k : 2 * C t < A t * X r + B t * Y r + C t + (A t * X s + B t * Y s + C t);  w : -X r + -X s < 0
  --> ⊢ False
  · have : 0 < Y r + Y s := by nlinarith
    linarith

end Up

end

section -- Up.Tree


namespace Up

/-- The Stern-Brocot frame at an address. -/
def fr : List Bool → Pt × Pt
  | [] => ((1, 0), (0, 1))
  | false :: a => ((fr a).1, (fr a).1 + (fr a).2)
  | true :: a => ((fr a).1 + (fr a).2, (fr a).2)

theorem fr_spec (a) : 0 < (fr a).1.1 ∧ 0 ≤ (fr a).1.2 ∧ 0 ≤ (fr a).2.1 ∧ 0 < (fr a).2.2 ∧
    dt (fr a).1 (fr a).2 = 1 := by
  fun_induction fr a <;> simp only [dt, Prod.fst_add, Prod.snd_add] at * <;> grind

theorem fr_surj (a b c d : ℤ) (ha : 0 ≤ a) (hb : 0 ≤ b) (hc : 0 ≤ c) (hd : 0 ≤ d)
    (h : a * d - b * c = 1) : ∃ x, fr x = ((a, b), (c, d)) := by
  have := mul_nonneg hb hc
  --> this : 0 ≤ b * c
  have : 0 < a := by nlinarith
  have : 0 < d := by nlinarith
  by_cases h1 : a ≤ c
  --> h1 : a ≤ c
  · obtain ⟨x, hx⟩ := fr_surj a b (c - a) (d - b) ha hb (by omega) (by nlinarith) (by linarith)
    --> x : List Bool;  hx : fr x = ((a, b), c - a, d - b)
    exact ⟨false :: x, by simp [fr, hx]⟩
  --> h1 : ¬a ≤ c
  by_cases h2 : d ≤ b
  --> h2 : d ≤ b
  · obtain ⟨x, hx⟩ := fr_surj (a - c) (b - d) c d (by nlinarith) (by omega) hc hd (by linarith)
    --> x : List Bool;  hx : fr x = ((a - c, b - d), c, d)
    exact ⟨true :: x, by simp [fr, hx]⟩
  --> h2 : ¬d ≤ b
  have : (c + 1) * (b + 1) ≤ a * d := by gcongr <;> omega
  obtain rfl : b = 0 := by linarith
  --> ⊢ ∃ x, fr x = ((a, 0), c, d)
  obtain rfl : c = 0 := by linarith
  --> ⊢ ∃ x, fr x = ((a, 0), 0, d)
  obtain rfl : a = 1 := by nlinarith
  --> ⊢ ∃ x, fr x = ((1, 0), 0, d)
  exact ⟨[], by simp [fr]; /-> ⊢ 1 = d -/ omega⟩
termination_by (a + b + c + d).toNat

def sl (u : Pt) : ℚ := u.2 / (u.1 + u.2 : ℤ)
def lo (a) := sl (fr a).1
def hi (a) := sl (fr a).2
def md (a) := sl ((fr a).1 + (fr a).2)

@[simp, grind =] theorem lo_nil : lo [] = 0 := by simp [lo, fr, sl]
@[simp, grind =] theorem hi_nil : hi [] = 1 := by simp [hi, fr, sl]
@[simp, grind =] theorem lo_f (a) : lo (false :: a) = lo a := rfl
@[simp, grind =] theorem hi_f (a) : hi (false :: a) = md a := rfl
@[simp, grind =] theorem lo_t (a) : lo (true :: a) = md a := rfl
@[simp, grind =] theorem hi_t (a) : hi (true :: a) = hi a := rfl

theorem lmh (a) : 0 ≤ lo a ∧ lo a < md a ∧ md a < hi a ∧ hi a ≤ 1 := by
  obtain ⟨h1, h2, h3, h4, h⟩ := fr_spec a
  --> h1 : 0 < (fr a).1.1;  h2 : 0 ≤ (fr a).1.2;  h3 : 0 ≤ (fr a).2.1;  h4 : 0 < (fr a).2.2
  --> h : dt (fr a).1 (fr a).2 = 1
  unfold dt at h
  --> h : (fr a).1.1 * (fr a).2.2 - (fr a).1.2 * (fr a).2.1 = 1
  simp only [lo, md, hi, sl, Prod.fst_add, Prod.snd_add]
  --> ⊢ 0 ≤ ↑(fr a).1.2 / ↑((fr a).1.1 + (fr a).1.2) ∧ ↑(fr a).1.2 / ↑((fr a).1.1 + (fr a).1.2) < ↑((fr a).1.2 + (fr a).2.2) / ↑((fr a).1.1 + (fr a).2.1 + ((fr a).1.2 + (fr a).2.2)) ∧ ↑((fr a).1.2 + (fr a).2.2) / ↑((fr a).1.1 + (fr a).2.1 + ((fr a).1.2 + (fr a).2.2)) < ↑(fr a).2.2 / ↑((fr a).2.1 + (fr a).2.2) ∧ ↑(fr a).2.2 / ↑((fr a).2.1 + (fr a).2.2) ≤ 1
  refine ⟨by positivity, ?_, ?_, ?_⟩
  --> ⊢ ↑(fr a).1.2 / ↑((fr a).1.1 + (fr a).1.2) < ↑((fr a).1.2 + (fr a).2.2) / ↑((fr a).1.1 + (fr a).2.1 + ((fr a).1.2 + (fr a).2.2))
  · rw [div_lt_div_iff₀] <;> norm_cast <;> linarith
  --> ⊢ ↑((fr a).1.2 + (fr a).2.2) / ↑((fr a).1.1 + (fr a).2.1 + ((fr a).1.2 + (fr a).2.2)) < ↑(fr a).2.2 / ↑((fr a).2.1 + (fr a).2.2)
  · rw [div_lt_div_iff₀] <;> norm_cast <;> linarith
  --> ⊢ ↑(fr a).2.2 / ↑((fr a).2.1 + (fr a).2.2) ≤ 1
  · rw [div_le_one] <;> norm_cast <;> linarith

theorem nest {a c : List Bool} (h : a <:+ c) : lo a ≤ lo c ∧ hi c ≤ hi a := by
  obtain ⟨p, rfl⟩ := h
  --> p : List Bool  ⊢ lo a ≤ lo (p ++ a) ∧ hi (p ++ a) ≤ hi a
  induction p with
  --> ⊢ lo a ≤ lo ([] ++ a) ∧ hi ([] ++ a) ≤ hi a
  | nil => simp
  --> b : Bool;  ih : lo a ≤ lo (p ++ a) ∧ hi (p ++ a) ≤ hi a
  --> ⊢ lo a ≤ lo (b :: p ++ a) ∧ hi (b :: p ++ a) ≤ hi a
  | cons b p ih => have := lmh (p ++ a); /-> this : 0 ≤ lo (p ++ a) ∧ lo (p ++ a) < md (p ++ a) ∧ md (p ++ a) < hi (p ++ a) ∧ hi (p ++ a) ≤ 1 -/ cases b <;> simp <;> grind

theorem tri (a c : List Bool) : a <:+ c ∨ (∃ b, b :: c <:+ a) ∨ hi a ≤ lo c ∨ hi c ≤ lo a := by
  induction a with
  --> ⊢ [] <:+ c ∨ (∃ b, b :: c <:+ []) ∨ hi [] ≤ lo c ∨ hi c ≤ lo []
  | nil => simp
  | cons b a ih =>
    --> b : Bool;  ih : a <:+ c ∨ (∃ b, b :: c <:+ a) ∨ hi a ≤ lo c ∨ hi c ≤ lo a
    --> ⊢ b :: a <:+ c ∨ (∃ b_1, b_1 :: c <:+ b :: a) ∨ hi (b :: a) ≤ lo c ∨ hi c ≤ lo (b :: a)
    rcases ih with ⟨p, rfl⟩ | ⟨d, h⟩ | h
    --> p : List Bool
    --> ⊢ b :: a <:+ p ++ a ∨ (∃ b_1, b_1 :: (p ++ a) <:+ b :: a) ∨ hi (b :: a) ≤ lo (p ++ a) ∨ hi (p ++ a) ≤ lo (b :: a)
    · rcases p.eq_nil_or_concat' with rfl | ⟨p, d, rfl⟩
      --> ⊢ b :: a <:+ [] ++ a ∨ (∃ b_1, b_1 :: ([] ++ a) <:+ b :: a) ∨ hi (b :: a) ≤ lo ([] ++ a) ∨ hi ([] ++ a) ≤ lo (b :: a)
      · exact .inr (.inl ⟨b, by simp⟩)
      --> d : Bool
      --> ⊢ b :: a <:+ p ++ [d] ++ a ∨ (∃ b_1, b_1 :: (p ++ [d] ++ a) <:+ b :: a) ∨ hi (b :: a) ≤ lo (p ++ [d] ++ a) ∨ hi (p ++ [d] ++ a) ≤ lo (b :: a)
      · have := nest (List.suffix_append p (d :: a))
        --> this : lo (d :: a) ≤ lo (p ++ d :: a) ∧ hi (p ++ d :: a) ≤ hi (d :: a)
        cases b <;> cases d <;> simp_all
    --> d : Bool;  h : d :: c <:+ a
    · exact .inr (.inl ⟨d, h.trans (by simp)⟩)
    --> h : hi a ≤ lo c ∨ hi c ≤ lo a
    · have := nest (List.suffix_cons b a); /-> this : lo a ≤ lo (b :: a) ∧ hi (b :: a) ≤ hi a -/ grind

theorem tri' (a c : List Bool) : a = c ∨ hi a ≤ lo c ∨ hi c ≤ lo a ∨
    (lo c ≤ lo a ∧ hi a ≤ md c ∨ md c ≤ lo a ∧ hi a ≤ hi c) ∨
    (lo a ≤ lo c ∧ hi c ≤ md a ∨ md a ≤ lo c ∧ hi c ≤ hi a) := by
  rcases tri a c with h | ⟨b, h⟩ | h
  --> h : a <:+ c
  · rcases tri c a with h' | ⟨b, h⟩ | h
    --> h' : c <:+ a
    · exact .inl (h.eq_of_length_le h'.length_le)
    --> b : Bool;  h : b :: a <:+ c
    · have := nest h; /-> this : lo (b :: a) ≤ lo c ∧ hi c ≤ hi (b :: a) -/ cases b <;> simp_all
    --> h : hi c ≤ lo a ∨ hi a ≤ lo c
    · tauto
  --> b : Bool;  h : b :: c <:+ a
  · have := nest h; /-> this : lo (b :: c) ≤ lo a ∧ hi a ≤ hi (b :: c) -/ cases b <;> simp_all
  --> h : hi a ≤ lo c ∨ hi c ≤ lo a
  · tauto

theorem md_inj {a c} (h : md a = md c) : a = c := by
  have := lmh a; have := lmh c; have := tri' a c; /-> this✝¹ : 0 ≤ lo a ∧ lo a < md a ∧ md a < hi a ∧ hi a ≤ 1;  this✝ : 0 ≤ lo c ∧ lo c < md c ∧ md c < hi c ∧ hi c ≤ 1;  this : a = c ∨ hi a ≤ lo c ∨ hi c ≤ lo a ∨ (lo c ≤ lo a ∧ hi a ≤ md c ∨ md c ≤ lo a ∧ hi a ≤ hi c) ∨ lo a ≤ lo c ∧ hi c ≤ md a ∨ md a ≤ lo c ∧ hi c ≤ hi a -/ grind

theorem lo_pos : ∀ {c}, 0 < lo c → ∃ a j, c = List.replicate j false ++ true :: a
  | [], h => by simp at h
  | true :: a, _ => ⟨a, 0, rfl⟩
  | false :: c, h => by obtain ⟨a, j, rfl⟩ := lo_pos (c := c) h; /-> a : List Bool;  j : ℕ;  h : 0 < lo (false :: (List.replicate j false ++ true :: a))  ⊢ ∃ a_1 j_1, false :: (List.replicate j false ++ true :: a) = List.replicate j_1 false ++ true :: a_1 -/ exact ⟨a, j + 1, rfl⟩

@[simp] theorem lo_rep (j a) : lo (List.replicate j false ++ a) = lo a := by
  induction j <;> simp [List.replicate, *]

/-- The stack can still be covered if an edge of this slope follows it. -/
def Feas : List ℚ → ℚ → Prop
  | [], x => x ≤ 1
  | u :: l, x => 0 < u ∧ ∃ a, lo a = u ∧ x ≤ hi a ∧ Feas l (md a)

theorem Feas.mono {l x y} (h : Feas l x) (hy : y ≤ x) : Feas l y := by
  cases l <;> grind [Feas]

theorem Feas.tail {u l x} (h : Feas (u :: l) x) : Feas l u := by
  obtain ⟨-, a, rfl, -, h⟩ := h; /-> a : List Bool;  h : Feas l (md a)  ⊢ Feas l (lo a) -/ exact h.mono (lmh a).2.1.le

end Up

end

section -- Up.Word


namespace Up

inductive Sy | A | Q | P | G | g | t | h | T | H | V | W deriving DecidableEq

instance : Fintype Sy := ⟨⟨([.A, .Q, .P, .G, .g, .t, .h, .T, .H, .V, .W] : List Sy), by decide⟩, fun x => by cases x <;> decide⟩

/-- Which symbols can lie under which. -/
def Sy.on : Sy → Sy → Prop
  | A, s => s = A ∨ s = Q ∨ s = P ∨ s = G ∨ s = V
  | Q, s => s = g
  | P, s => s = Q ∨ s = P ∨ s = G
  | G, s => s = A ∨ s = Q ∨ s = P ∨ s = G
  | g, s => s = g ∨ s = t ∨ s = h
  | t, s => s = Q ∨ s = P ∨ s = t
  | h, s => s = G ∨ s = g ∨ s = h
  | T, s => s = A ∨ s = Q ∨ s = P ∨ s = T
  | H, s => s = H ∨ s = V ∨ s = G ∨ s = g
  | V, s => s = A ∨ s = Q ∨ s = P ∨ s = T ∨ s = H ∨ s = V
  | W, s => s = t ∨ s = h

instance (x s : Sy) : Decidable (x.on s) := by cases x <;> dsimp only [Sy.on] <;> infer_instance

abbrev Sy.Hs (s : Sy) := s = T ∨ s = H
abbrev Sy.hs (s : Sy) := s = t ∨ s = h
abbrev Sy.Vs (s : Sy) := s = V ∨ s = W
abbrev Sy.gs (s : Sy) := s = G ∨ s = g
abbrev Sy.Us (s : Sy) := s = A ∨ s = Q ∨ s = P
abbrev Sy.dn (b : Bool) (s : Sy) := if b then s.Vs else s.Hs
abbrev Sy.up (b : Bool) (s : Sy) := if b then s.gs else s.hs

def top (w : List Sy) := w.headD .V
@[simp, grind =] theorem top_cons (s w) : top (s :: w) = s := rfl

def base : List Sy := List.replicate 100 .V
@[simp] theorem top_base : top base = .V := rfl

/-- The word leads to this address, and lists this stack on the way. -/
inductive Rep : List Sy → List Bool → List ℚ → Prop
  | base : Rep base [] []
  | dn {w a l b} (s : Sy) : Rep w a l → s.dn b → s.on (top w) → Feas l (lo (b :: a)) → Rep (s :: w) (b :: a) l
  | up {w a l b} (s : Sy) : Rep w (b :: a) l → s.up b → s.on (top w) → Rep (s :: w) a l
  | U {w a l} (s : Sy) : Rep w a l → s = .Q ∨ s = .A ∧ a.head? = some true → s.on (top w) → 0 < lo a →
    Rep (s :: w) a (lo a :: l)
  | P {w a l} : Rep w (false :: a) l → Sy.P.on (top w) → 0 < lo a → Rep (.P :: w) a (lo a :: l)

/-- What the top symbol says about the top edge `d` and the steepest feasible slope `c`. -/
def Cls (u e v d c : ℚ) : Sy → Prop
  | .V | .H => (d < u ∨ v ≤ d) ∧ v ≤ c
  | .W => d < u ∧ c = u
  | .T => d = u ∧ v < c
  | .A | .Q | .P => d = u ∧ c = v
  | .G => e ≤ d ∧ d < v ∧ c = v
  | .g => e ≤ d ∧ d < v ∧ e ≤ c ∧ c < v
  | .t => d = u ∧ u ≤ c ∧ c ≤ e
  | .h => u < d ∧ d < e ∧ u ≤ c ∧ c ≤ e

theorem feas_push {l c a} (h : ∀ x, Feas l x ↔ x ≤ c) (h0 : 0 < lo a) (h1 : md a ≤ c)
    (h2 : c < hi a ∨ a.head? = some true) (x) : Feas (lo a :: l) x ↔ x ≤ hi a := by
  refine ⟨fun ⟨_, b, e, hx, hb⟩ => ?_, fun hx => ⟨h0, a, rfl, hx, (h _).2 h1⟩⟩
  --> x✝ : Feas (lo a :: l) x;  b : List Bool;  e : lo b = lo a;  hx : x ≤ hi b;  hb : Feas l (md b)
  --> ⊢ x ≤ hi a
  rw [h] at hb
  --> hb : md b ≤ c
  have := lmh b
  --> this : 0 ≤ lo b ∧ lo b < md b ∧ md b < hi b ∧ hi b ≤ 1
  rcases h2 with h2 | h2
  --> h2 : c < hi a
  · have := lmh a; have := tri' a b; /-> this✝ : 0 ≤ lo a ∧ lo a < md a ∧ md a < hi a ∧ hi a ≤ 1;  this : a = b ∨ hi a ≤ lo b ∨ hi b ≤ lo a ∨ (lo b ≤ lo a ∧ hi a ≤ md b ∨ md b ≤ lo a ∧ hi a ≤ hi b) ∨ lo a ≤ lo b ∧ hi b ≤ md a ∨ md a ≤ lo b ∧ hi b ≤ hi a -/ grind
  --> h2 : a.head? = some true
  · obtain ⟨a, rfl⟩ := List.head?_eq_some_iff.1 h2
    --> h0 : 0 < lo (true :: a);  h1 : md (true :: a) ≤ c;  x✝ : Feas (lo (true :: a) :: l) x
    --> left✝ : 0 < lo (true :: a);  e : lo b = lo (true :: a);  h2 : (true :: a).head? = some true
    --> ⊢ x ≤ hi (true :: a)
    have := lmh a; have := tri' a b; grind

theorem Rep.cls {w a l} (h : Rep w a l) :
    ∃ c, (∀ x, Feas l x ↔ x ≤ c) ∧ Cls (lo a) (md a) (hi a) (l.headD (-1)) c (top w) := by
  induction h with
  --> ⊢ ∃ c, (∀ (x : ℚ), Feas [] x ↔ x ≤ c) ∧ Cls (lo []) (md []) (hi []) ([].headD (-1)) c (top Up.base)
  | base => exact ⟨1, by simp [Feas, Cls]⟩
  | @dn w a l b s _ h1 h2 h3 ih =>
    --> b : Bool;  s : Sy;  h1 : Sy.dn b s;  h2 : s.on (top w);  h3 : Feas l (lo (b :: a))
    --> ih : ∃ c, (∀ (x : ℚ), Feas l x ↔ x ≤ c) ∧ Cls (lo a) (md a) (hi a) (l.headD (-1)) c (top w)
    --> ⊢ ∃ c, (∀ (x : ℚ), Feas l x ↔ x ≤ c) ∧ Cls (lo (b :: a)) (md (b :: a)) (hi (b :: a)) (l.headD (-1)) c (top (s :: w))
    obtain ⟨c, hc, h⟩ := ih
    --> c : ℚ;  hc : ∀ (x : ℚ), Feas l x ↔ x ≤ c;  h : Cls (lo a) (md a) (hi a) (l.headD (-1)) c (top w)
    rw [hc] at h3
    --> h3 : lo (b :: a) ≤ c
    refine ⟨c, hc, ?_⟩
    --> ⊢ Cls (lo (b :: a)) (md (b :: a)) (hi (b :: a)) (l.headD (-1)) c (top (s :: w))
    have := lmh a
    --> this : 0 ≤ lo a ∧ lo a < md a ∧ md a < hi a ∧ hi a ≤ 1
    cases b <;> rcases h1 with rfl | rfl <;> simp only [Sy.on] at h2 <;> casesm* _ ∨ _ <;>
      simp only [‹top w = _›, Cls, top_cons] at h ⊢ <;> grind
  | @up w a l b s _ h1 h2 ih =>
    --> b : Bool;  s : Sy;  a✝ : Rep w (b :: a) l;  h1 : Sy.up b s;  h2 : s.on (top w)
    --> ih : ∃ c, (∀ (x : ℚ), Feas l x ↔ x ≤ c) ∧ Cls (lo (b :: a)) (md (b :: a)) (hi (b :: a)) (l.headD (-1)) c (top w)
    --> ⊢ ∃ c, (∀ (x : ℚ), Feas l x ↔ x ≤ c) ∧ Cls (lo a) (md a) (hi a) (l.headD (-1)) c (top (s :: w))
    obtain ⟨c, hc, h⟩ := ih
    --> c : ℚ;  hc : ∀ (x : ℚ), Feas l x ↔ x ≤ c
    --> h : Cls (lo (b :: a)) (md (b :: a)) (hi (b :: a)) (l.headD (-1)) c (top w)
    refine ⟨c, hc, ?_⟩
    --> ⊢ Cls (lo a) (md a) (hi a) (l.headD (-1)) c (top (s :: w))
    have := lmh a; have := lmh (b :: a)
    --> this✝ : 0 ≤ lo a ∧ lo a < md a ∧ md a < hi a ∧ hi a ≤ 1
    --> this : 0 ≤ lo (b :: a) ∧ lo (b :: a) < md (b :: a) ∧ md (b :: a) < hi (b :: a) ∧ hi (b :: a) ≤ 1
    cases b <;> rcases h1 with rfl | rfl <;> simp only [Sy.on] at h2 <;> casesm* _ ∨ _ <;>
      simp only [‹top w = _›, Cls, top_cons] at h ⊢ <;> grind
  | @U w a l s _ h1 h2 h0 ih =>
    --> s : Sy;  h1 : s = Sy.Q ∨ s = Sy.A ∧ a.head? = some true;  h2 : s.on (top w);  h0 : 0 < lo a
    --> ih : ∃ c, (∀ (x : ℚ), Feas l x ↔ x ≤ c) ∧ Cls (lo a) (md a) (hi a) (l.headD (-1)) c (top w)
    --> ⊢ ∃ c, (∀ (x : ℚ), Feas (lo a :: l) x ↔ x ≤ c) ∧ Cls (lo a) (md a) (hi a) ((lo a :: l).headD (-1)) c (top (s :: w))
    obtain ⟨c, hc, h⟩ := ih
    --> c : ℚ;  hc : ∀ (x : ℚ), Feas l x ↔ x ≤ c;  h : Cls (lo a) (md a) (hi a) (l.headD (-1)) c (top w)
    have := lmh a
    --> this : 0 ≤ lo a ∧ lo a < md a ∧ md a < hi a ∧ hi a ≤ 1
    refine ⟨hi a, feas_push hc h0 ?_ ?_, ?_⟩ <;> rcases h1 with rfl | ⟨rfl, h1⟩ <;> grind [Cls, Sy.on]
  | @P w a l _ h2 h0 ih =>
    --> a✝ : Rep w (false :: a) l;  h2 : Sy.P.on (top w);  h0 : 0 < lo a
    --> ih : ∃ c, (∀ (x : ℚ), Feas l x ↔ x ≤ c) ∧ Cls (lo (false :: a)) (md (false :: a)) (hi (false :: a)) (l.headD (-1)) c (top w)
    --> ⊢ ∃ c, (∀ (x : ℚ), Feas (lo a :: l) x ↔ x ≤ c) ∧ Cls (lo a) (md a) (hi a) ((lo a :: l).headD (-1)) c (top (Sy.P :: w))
    obtain ⟨c, hc, h⟩ := ih
    --> c : ℚ;  hc : ∀ (x : ℚ), Feas l x ↔ x ≤ c
    --> h : Cls (lo (false :: a)) (md (false :: a)) (hi (false :: a)) (l.headD (-1)) c (top w)
    have := lmh a
    --> this : 0 ≤ lo a ∧ lo a < md a ∧ md a < hi a ∧ hi a ≤ 1
    refine ⟨hi a, feas_push hc h0 ?_ ?_, ?_⟩ <;> grind [Cls, Sy.on]

theorem Rep.feas {w a l} (h : Rep w a l) : Feas l (lo a) := by
  obtain ⟨c, hc, h⟩ := h.cls
  --> c : ℚ;  hc : ∀ (x : ℚ), Feas l x ↔ x ≤ c;  h : Cls (lo a) (md a) (hi a) (l.headD (-1)) c (top w)
  have := lmh a
  --> this : 0 ≤ lo a ∧ lo a < md a ∧ md a < hi a ∧ hi a ≤ 1
  rw [hc]; revert h; /-> h : Rep w a l  ⊢ Cls (lo a) (md a) (hi a) (l.headD (-1)) c (top w) → lo a ≤ c -/ cases top w <;> simp only [Cls] <;> grind

theorem Rep.cap {w a l x} (h : Rep w a l) (f : Feas l x) :
    (top w = .W → x ≤ lo a) ∧ ((top w).hs → x ≤ md a) ∧ (top w = .g → x < hi a) := by
  obtain ⟨c, hc, h⟩ := h.cls
  --> c : ℚ;  hc : ∀ (x : ℚ), Feas l x ↔ x ≤ c;  h : Cls (lo a) (md a) (hi a) (l.headD (-1)) c (top w)
  rw [hc] at f; revert h; /-> h : Rep w a l;  f : x ≤ c  ⊢ Cls (lo a) (md a) (hi a) (l.headD (-1)) c (top w) → … -/ cases top w <;> simp only [Cls] <;> grind

theorem Rep.edge {w a u l} (h : Rep w a (u :: l)) :
    (u = lo a ↔ (top w).Us ∨ top w = .T ∨ top w = .t) ∧ ((top w).hs → lo a ≤ u) ∧ ((top w).gs → md a ≤ u) := by
  obtain ⟨c, -, h⟩ := h.cls
  --> c : ℚ;  h : Cls (lo a) (md a) (hi a) ((u :: l).headD (-1)) c (top w)
  have := lmh a
  --> this : 0 ≤ lo a ∧ lo a < md a ∧ md a < hi a ∧ hi a ≤ 1
  revert h; /-> h : Rep w a (u :: l)  ⊢ Cls (lo a) (md a) (hi a) ((u :: l).headD (-1)) c (top w) → … -/ cases top w <;> simp only [Cls, List.headD_cons] <;> grind

theorem Rep.bit {w a l} (h : Rep w a l) :
    ((top w).Hs → a.headD true = false) ∧ ((top w).Vs ∨ top w = .A → a.headD true = true) := by
  cases h <;> simp <;> grind

theorem Rep.kind {w a l} (h : Rep w a l) : (top w = .A → Feas l.tail (hi a)) ∧
    (top w = .Q → ¬Feas l.tail (hi a) ∧ md a ≤ l.tail.headD (-1)) ∧
    (top w = .P → ¬Feas l.tail (hi a) ∧ l.tail.headD (-1) < md a) := by
  have := lmh a; have := lmh (false :: a); have := lmh (false :: false :: a)
  --> this✝¹ : 0 ≤ lo a ∧ lo a < md a ∧ md a < hi a ∧ hi a ≤ 1
  --> this✝ : 0 ≤ lo (false :: a) ∧ lo (false :: a) < md (false :: a) ∧ md (false :: a) < hi (false :: a) ∧ hi (false :: a) ≤ 1
  --> this : 0 ≤ lo (false :: false :: a) ∧ lo (false :: false :: a) < md (false :: false :: a) ∧ md (false :: false :: a) < hi (false :: false :: a) ∧ hi (false :: false :: a) ≤ 1
  cases h with
  --> this✝¹ : 0 ≤ lo [] ∧ lo [] < md [] ∧ md [] < hi [] ∧ hi [] ≤ 1
  --> this✝ : 0 ≤ lo [false] ∧ lo [false] < md [false] ∧ md [false] < hi [false] ∧ hi [false] ≤ 1
  --> this : 0 ≤ lo [false, false] ∧ lo [false, false] < md [false, false] ∧ md [false, false] < hi [false, false] ∧ hi [false, false] ≤ 1
  --> ⊢ (top Up.base = Sy.A → Feas [].tail (hi [])) ∧ (top Up.base = Sy.Q → ¬Feas [].tail (hi []) ∧ md [] ≤ [].tail.headD (-1)) ∧ (top Up.base = Sy.P → ¬Feas [].tail (hi []) ∧ [].tail.headD (-1) < md [])
  | base => simp
  | U _ h | P h => obtain ⟨c, hc, k⟩ := h.cls; simp only [List.tail_cons, hc]; grind (splits := 40) [Cls, Sy.on]
  | _ => grind

theorem Rep.top_eq {w w' a l} (h : Rep w a l) (h' : Rep w' a l) : top w = top w' := by
  obtain ⟨c, hc, k⟩ := h.cls
  --> c : ℚ;  hc : ∀ (x : ℚ), Feas l x ↔ x ≤ c;  k : Cls (lo a) (md a) (hi a) (l.headD (-1)) c (top w)
  obtain ⟨c', hc', k'⟩ := h'.cls
  --> c' : ℚ;  hc' : ∀ (x : ℚ), Feas l x ↔ x ≤ c';  k' : Cls (lo a) (md a) (hi a) (l.headD (-1)) c' (top w')
  obtain rfl : c = c' := eq_of_forall_le_iff fun x => by rw [← hc, hc']
  have := lmh a
  --> this : 0 ≤ lo a ∧ lo a < md a ∧ md a < hi a ∧ hi a ≤ 1
  have b := h.bit; have b' := h'.bit
  --> b : ((top w).Hs → a.headD true = false) ∧ ((top w).Vs ∨ top w = Sy.A → a.headD true = true)
  --> b' : ((top w').Hs → a.headD true = false) ∧ ((top w').Vs ∨ top w' = Sy.A → a.headD true = true)
  clear hc hc'
  have q := h.kind; have q' := h'.kind
  --> q : (top w = Sy.A → Feas l.tail (hi a)) ∧ (top w = Sy.Q → ¬Feas l.tail (hi a) ∧ md a ≤ l.tail.headD (-1)) ∧ (top w = Sy.P → ¬Feas l.tail (hi a) ∧ l.tail.headD (-1) < md a)
  --> q' : (top w' = Sy.A → Feas l.tail (hi a)) ∧ (top w' = Sy.Q → ¬Feas l.tail (hi a) ∧ md a ≤ l.tail.headD (-1)) ∧ (top w' = Sy.P → ¬Feas l.tail (hi a) ∧ l.tail.headD (-1) < md a)
  revert k k' b b' q q'
  generalize a.headD true = z, l.headD _ = d
  --> z : Bool;  d : ℚ  ⊢ (long)
  cases top w <;> cases top w' <;> simp [Cls, Sy.Hs, Sy.Vs] <;> grind

theorem Rep.inv {w a l} (h : Rep w a l) : w = Up.base ∧ a = [] ∧ l = [] ∨ ∃ s w', w = s :: w' ∧
    (s = .V → a ≠ []) ∧ Rep w' (if s.Hs ∨ s.Vs then a.tail else if s.gs then true :: a else if s.hs ∨ s = .P then false :: a else a)
      (if s.Us then l.tail else l) := by
  cases h
  --> ⊢ Up.base = Up.base ∧ [] = [] ∧ [] = [] ∨ ∃ s w', Up.base = s :: w' ∧ (s = Sy.V → [] ≠ []) ∧ Rep w' (if s.Hs ∨ s.Vs then [].tail else if s.gs then [true] else if s.hs ∨ s = Sy.P then [false] else []) (if s.Us then [].tail else [])
  · simp
  --> b✝ : Bool;  s✝ : Sy;  a✝³ : Sy.dn b✝ s✝;  a✝² : s✝.on (top w✝);  a✝¹ : Rep w✝ a✝⁴ l
  --> a✝ : Feas l (lo (b✝ :: a✝⁴))
  --> ⊢ s✝ :: w✝ = Up.base ∧ b✝ :: a✝⁴ = [] ∧ l = [] ∨ ∃ s w', s✝ :: w✝ = s :: w' ∧ (s = Sy.V → b✝ :: a✝⁴ ≠ []) ∧ Rep w' (if s.Hs ∨ s.Vs then (b✝ :: a✝⁴).tail else if s.gs then true :: b✝ :: a✝⁴ else if s.hs ∨ s = Sy.P then false :: b✝ :: a✝⁴ else b✝ :: a✝⁴) (if s.Us then l.tail else l)
  all_goals exact .inr ⟨_, _, rfl, by grind, by grind⟩

theorem Rep.unique {w w' a l} (h : Rep w a l) (h' : Rep w' a l) : w = w' := by
  have e := h.top_eq h'
  --> e : top w = top w'
  rcases h.inv with k | ⟨s, v, e1, k, r⟩ <;> rcases h'.inv with k' | ⟨s', v', rfl, k', r'⟩
  --> k : w = Up.base ∧ a = [] ∧ l = [];  k' : w' = Up.base ∧ a = [] ∧ l = []
  · simp_all
  --> k : w = Up.base ∧ a = [] ∧ l = [];  s' : Sy;  v' : List Sy;  h' : Rep (s' :: v') a l
  --> e : top w = top (s' :: v');  k' : s' = Sy.V → a ≠ []
  --> r' : Rep v' (if s'.Hs ∨ s'.Vs then a.tail else if s'.gs then true :: a else if s'.hs ∨ s' = Sy.P then false :: a else a) (if s'.Us then l.tail else l)
  --> ⊢ w = s' :: v'
  · simp_all
  --> s : Sy;  v : List Sy;  e1 : w = s :: v;  k : s = Sy.V → a ≠ []
  --> r : Rep v (if s.Hs ∨ s.Vs then a.tail else if s.gs then true :: a else if s.hs ∨ s = Sy.P then false :: a else a) (if s.Us then l.tail else l)
  --> k' : w' = Up.base ∧ a = [] ∧ l = []
  · simp_all
  --> s : Sy;  v : List Sy;  e1 : w = s :: v;  k : s = Sy.V → a ≠ []
  --> r : Rep v (if s.Hs ∨ s.Vs then a.tail else if s.gs then true :: a else if s.hs ∨ s = Sy.P then false :: a else a) (if s.Us then l.tail else l)
  --> s' : Sy;  v' : List Sy;  h' : Rep (s' :: v') a l;  e : top w = top (s' :: v')
  --> k' : s' = Sy.V → a ≠ []
  --> r' : Rep v' (if s'.Hs ∨ s'.Vs then a.tail else if s'.gs then true :: a else if s'.hs ∨ s' = Sy.P then false :: a else a) (if s'.Us then l.tail else l)
  --> ⊢ w = s' :: v'
  obtain rfl : s = s' := by simpa [e1] using e
  --> ⊢ w = s :: v'
  rw [e1, r.unique r']
termination_by w.length
decreasing_by simp [e1]

inductive Kd | mv (b : Bool) | ins (v : Sy) deriving DecidableEq

/-- One step down the tree, or one more edge. -/
inductive Fw : Kd → List Sy → List Sy → Prop
  | push {b s r} (x : Sy) : x.dn b → x.on s → Fw (.mv b) (s :: r) (x :: s :: r)
  | pop {b s r} (x : Sy) : x.up b → x.on s → Fw (.mv b) (x :: s :: r) (s :: r)
  | U {s r} (x : Sy) : x = .Q ∨ x = .A → x.on s → Fw (.ins x) (s :: r) (x :: s :: r)
  | T {s r} : Sy.P.on s → Fw (.ins .P) (s :: r) (.T :: .P :: s :: r)
  | P {s r} (x : Sy) : Sy.P.on s → x.hs → x.on s → Fw (.ins .P) (x :: s :: r) (.P :: s :: r)
  | run {v w w'} (x x' : Sy) : Fw (.ins v) w w' → x.Hs ∧ x' = .T ∨ x.hs ∧ x' = .t → x.on (top w) → x'.on (top w') →
    Fw (.ins v) (x :: w) (x' :: w')

theorem Fw.topH {w w'} (h : Fw (.mv false) w w') : top w = .t ∧ Sy.t.on (top w') ∨ top w = .h ∧ Sy.h.on (top w') ∨
    top w' = .T ∧ Sy.T.on (top w) ∨ top w' = .H ∧ Sy.H.on (top w) := by
  cases h <;> grind

theorem Fw.topV {w w'} (h : Fw (.mv true) w w') : top w = .G ∧ Sy.G.on (top w') ∨ top w = .g ∧ Sy.g.on (top w') ∨
    top w' = .V ∧ Sy.V.on (top w) ∨ top w' = .W ∧ Sy.W.on (top w) := by
  cases h <;> grind

abbrev TopI (v x y : Sy) : Prop :=
  v = .A ∧ (Sy.A.on x ∧ y = .A ∨ x.Hs ∧ y = .T) ∨ v = .Q ∧ (x = .g ∧ y = .Q ∨ x = .H ∧ y = .T ∨ x = .h ∧ y = .t) ∨
    v = .P ∧ ((Sy.P.on x ∨ x.Hs) ∧ y = .T ∨ x.hs ∧ (y = .P ∨ y = .t))

theorem Fw.topI {v w w'} (h : Fw (.ins v) w w') : TopI v (top w) (top w') := by
  generalize e : Kd.ins v = k at h
  --> k : Kd;  e : Kd.ins v = k;  h : Fw k w w'
  induction h <;> cases e <;> simp only [top_cons] <;> grind (splits := 40) [Sy.on]

theorem Rep.len {w a l} (h : Rep w a l) : 100 ≤ w.length := by
  induction h <;> simp [Up.base] <;> omega

theorem Rep.cons {w a l} (h : Rep w a l) : ∃ s r, w = s :: r :=
  List.exists_cons_of_length_pos (by have := h.len; /-> this : 100 ≤ w.length  ⊢ 0 < w.length -/ omega)

theorem can_up : ∀ b (s : Sy), (s.Hs → b = false) ∧ (s.Vs ∨ s = .A → b = true) → ¬s.dn b →
    ∃ x : Sy, x.up b ∧ x.on s := by decide

theorem can_dn : ∀ b (s : Sy), s ≠ .W → ¬s.up b → ∃ x : Sy, x.dn b ∧ x.on s := by decide

theorem Rep.goUp {w b a l} (h : Rep w (b :: a) l) : ∃ v, Rep v a l ∧ Fw (.mv b) v w := by
  by_cases d : (top w).dn b
  --> d : Sy.dn b (top w)
  · cases h with
    --> s : Sy;  h2 : s.on (top w✝);  d : Sy.dn b (top (s :: w✝));  h1 : Sy.dn b s;  h : Rep w✝ a l
    --> a✝ : Feas l (lo (b :: a))  ⊢ ∃ v, Rep v a l ∧ Fw (Kd.mv b) v (s :: w✝)
    | dn s h h1 h2 => obtain ⟨_, _, rfl⟩ := h.cons; /-> h2 : s.on (top (w✝¹ :: w✝));  d : Sy.dn b (top (s :: w✝¹ :: w✝));  h : Rep (w✝¹ :: w✝) a l  ⊢ ∃ v, Rep v a l ∧ Fw (Kd.mv b) v (s :: w✝¹ :: w✝) -/ exact ⟨_, h, .push _ h1 h2⟩
    | _ => grind
  --> d : ¬Sy.dn b (top w)
  · obtain ⟨x, h1, h2⟩ := can_up b _ h.bit d
    --> x : Sy;  h1 : Sy.up b x;  h2 : x.on (top w)
    obtain ⟨_, _, rfl⟩ := h.cons
    --> h : Rep (w✝¹ :: w✝) (b :: a) l;  d : ¬Sy.dn b (top (w✝¹ :: w✝));  h2 : x.on (top (w✝¹ :: w✝))
    --> ⊢ ∃ v, Rep v a l ∧ Fw (Kd.mv b) v (w✝¹ :: w✝)
    exact ⟨_, h.up x h1 h2, .pop _ h1 h2⟩

theorem Rep.goDn {w b a l} (h : Rep w a l) (f : Feas l (lo (b :: a))) (hw : top w ≠ .W) : ∃ v, Rep v (b :: a) l := by
  by_cases d : (top w).up b
  --> d : Sy.up b (top w)
  · cases h with
    --> c : Bool;  s : Sy;  h1 : Sy.up c s;  h2 : s.on (top w);  hw : top (s :: w) ≠ Sy.W
    --> d : Sy.up b (top (s :: w));  h : Rep w (c :: a) l
    | @up w _ _ c s h h1 h2 => exact ⟨w, by grind⟩
    --> hw : top Up.base ≠ Sy.W;  d : Sy.up b (top Up.base);  f : Feas [] (lo [b])  ⊢ ∃ v, Rep v [b] []
    | base => cases b <;> simp [Sy.up, Sy.gs, Sy.hs] at d
    | _ => grind
  --> d : ¬Sy.up b (top w)
  · obtain ⟨x, h1, h2⟩ := can_dn b _ hw d
    --> x : Sy;  h1 : Sy.dn b x;  h2 : x.on (top w)
    exact ⟨_, h.dn x h1 h2 f⟩

theorem Rep.ins {w a l} (h : Rep w a l) (h0 : 0 < lo a) (hw : top w ≠ .W) :
    ∃ v w', Rep w' a (lo a :: l) ∧ Fw (.ins v) w w' := by
  by_cases d : (top w).Hs ∨ (top w).hs
  --> d : (top w).Hs ∨ (top w).hs
  · cases h with
    --> hw : top Up.base ≠ Sy.W;  d : (top Up.base).Hs ∨ (top Up.base).hs;  h0 : 0 < lo []
    --> ⊢ ∃ v w', Rep w' [] [lo []] ∧ Fw (Kd.ins v) Up.base w'
    | base => simp at h0
    | @dn w a _ b s h h1 h2 =>
      --> b : Bool;  s : Sy;  h1 : Sy.dn b s;  h2 : s.on (top w);  hw : top (s :: w) ≠ Sy.W
      --> d : (top (s :: w)).Hs ∨ (top (s :: w)).hs;  h0 : 0 < lo (b :: a);  a✝ : Feas l (lo (b :: a))
      --> ⊢ ∃ v w', Rep w' (b :: a) (lo (b :: a) :: l) ∧ Fw (Kd.ins v) (s :: w) w'
      obtain rfl : b = false := by grind
      --> ⊢ ∃ v w', Rep w' (false :: a) (lo (false :: a) :: l) ∧ Fw (Kd.ins v) (s :: w) w'
      obtain ⟨v, w', r, f⟩ := h.ins h0 (by grind [Sy.on])
      --> v : Sy;  w' : List Sy;  r : Rep w' a (lo a :: l);  f : Fw (Kd.ins v) w w'
      have : Sy.T.on (top w') := by have := f.topI; /-> this : TopI v (top w) (top w') -/ grind (splits := 40) [Sy.on]
      exact ⟨v, _, r.dn .T (by decide) this r.feas, f.run _ _ (by grind) h2 this⟩
    | @up w _ _ b s h h1 h2 =>
      --> b : Bool;  s : Sy;  h1 : Sy.up b s;  h2 : s.on (top w);  hw : top (s :: w) ≠ Sy.W
      --> d : (top (s :: w)).Hs ∨ (top (s :: w)).hs;  h : Rep w (b :: a) l
      --> ⊢ ∃ v w', Rep w' a (lo a :: l) ∧ Fw (Kd.ins v) (s :: w) w'
      obtain rfl : b = false := by grind
      obtain ⟨v, w', r, f⟩ := h.ins h0 (by grind [Sy.on])
      --> v : Sy;  w' : List Sy;  r : Rep w' (false :: a) (lo (false :: a) :: l);  f : Fw (Kd.ins v) w w'
      by_cases e : top w' = .T
      --> e : top w' = Sy.T
      · cases f with
        --> p : Sy.P.on s✝;  h2 : s.on (top (s✝ :: r✝));  hw : top (s :: s✝ :: r✝) ≠ Sy.W
        --> d : (top (s :: s✝ :: r✝)).Hs ∨ (top (s :: s✝ :: r✝)).hs;  h : Rep (s✝ :: r✝) (false :: a) l
        --> r : Rep (Sy.T :: Sy.P :: s✝ :: r✝) (false :: a) (lo (false :: a) :: l)
        --> e : top (Sy.T :: Sy.P :: s✝ :: r✝) = Sy.T
        --> ⊢ ∃ v w', Rep w' a (lo a :: l) ∧ Fw (Kd.ins v) (s :: s✝ :: r✝) w'
        | T p => exact ⟨_, _, h.P p h0, .P _ p h1 h2⟩
        | _ => grind [Sy.on]
      --> e : ¬top w' = Sy.T
      have : Sy.t.on (top w') := by have := f.topI; have := r.bit; /-> this✝ : TopI v (top w) (top w');  this : ((top w').Hs → (false :: a).headD true = false) ∧ ((top w').Vs ∨ top w' = Sy.A → (false :: a).headD true = true) -/ grind (splits := 40) [Sy.on]
      exact ⟨v, _, r.up .t (by decide) this, f.run _ _ (by grind) h2 this⟩
    | _ => grind
  --> d : ¬((top w).Hs ∨ (top w).hs)
  obtain ⟨s, r, rfl⟩ := h.cons
  --> s : Sy;  r : List Sy;  h : Rep (s :: r) a l;  hw : top (s :: r) ≠ Sy.W
  --> d : ¬((top (s :: r)).Hs ∨ (top (s :: r)).hs)
  --> ⊢ ∃ v w', Rep w' a (lo a :: l) ∧ Fw (Kd.ins v) (s :: r) w'
  by_cases g : s = .g
  --> g : s = Sy.g
  · exact ⟨_, _, h.U .Q (by simp) g h0, .U _ (by simp) g⟩
  --> g : ¬s = Sy.g
  have := h.bit
  --> this : ((top (s :: r)).Hs → a.headD true = false) ∧ ((top (s :: r)).Vs ∨ top (s :: r) = Sy.A → a.headD true = true)
  rcases a with _ | ⟨_ | _, a⟩
  --> h0 : 0 < lo [];  h : Rep (s :: r) [] l
  --> this : ((top (s :: r)).Hs → [].headD true = false) ∧ ((top (s :: r)).Vs ∨ top (s :: r) = Sy.A → [].headD true = true)
  --> ⊢ ∃ v w', Rep w' [] (lo [] :: l) ∧ Fw (Kd.ins v) (s :: r) w'
  · simp at h0
  --> h0 : 0 < lo (false :: a);  h : Rep (s :: r) (false :: a) l
  --> this : ((top (s :: r)).Hs → (false :: a).headD true = false) ∧ (… → (false :: a).headD true = true)
  --> ⊢ ∃ v w', Rep w' (false :: a) (lo (false :: a) :: l) ∧ Fw (Kd.ins v) (s :: r) w'
  · have : Sy.P.on s := by cases s <;> grind [Sy.on]
    exact ⟨_, _, (h.P this h0).dn .T (by decide) (by simp [Sy.on]) (h.P this h0).feas, .T this⟩
  --> h0 : 0 < lo (true :: a);  h : Rep (s :: r) (true :: a) l
  --> this : ((top (s :: r)).Hs → (true :: a).headD true = false) ∧ (… → (true :: a).headD true = true)
  --> ⊢ ∃ v w', Rep w' (true :: a) (lo (true :: a) :: l) ∧ Fw (Kd.ins v) (s :: r) w'
  · have : Sy.A.on s := by cases s <;> grind [Sy.on]
    exact ⟨_, _, h.U .A (by simp) this h0, .U _ (by simp) this⟩
termination_by w.length

theorem Rep.root {w a l} (h : Rep w a l) : ∃ w, Rep w [] l := by
  induction a generalizing w with
  --> h : Rep w [] l
  | nil => exact ⟨w, h⟩
  --> b : Bool;  ih : ∀ {w : List Sy}, Rep w a l → ∃ w, Rep w [] l;  h : Rep w (b :: a) l
  | cons b a ih => exact ih h.goUp.choose_spec.1

theorem Rep.reach {w l x} (h : Rep w [] l) (f : Feas l x) (a) (hx : lo a < x) : ∃ w, Rep w a l := by
  induction a with
  --> hx : lo [] < x  ⊢ ∃ w, Rep w [] l
  | nil => exact ⟨w, h⟩
  | cons b a ih =>
    --> b : Bool;  ih : lo a < x → ∃ w, Rep w a l;  hx : lo (b :: a) < x  ⊢ ∃ w, Rep w (b :: a) l
    have := (nest (List.suffix_cons b a)).1.trans_lt hx
    --> this : lo a < x
    obtain ⟨w, h⟩ := ih this
    --> h✝ : Rep w✝ [] l;  h : Rep w a l
    exact h.goDn (f.mono hx.le) (mt (h.cap f).1 this.not_ge)

theorem Feas.ex {l x a} (f : Feas l x) (hx : lo a < x) : ∃ w, Rep w a l := by
  suffices ∃ w, Rep w [] l from this.choose_spec.reach f a hx
  match l with
  --> f : Feas [] x  ⊢ ∃ w, Rep w [] []
  | [] => exact ⟨_, .base⟩
  | u :: l =>
    --> u : ℚ;  f : Feas (u :: l) x  ⊢ ∃ w, Rep w [] (u :: l)
    obtain ⟨h0, c, e, -, f⟩ := f
    --> h0 : 0 < u;  c : List Bool;  e : lo c = u;  f : Feas l (md c)
    obtain ⟨w, h⟩ := f.ex (lmh c).2.1
    --> w : List Sy;  h : Rep w c l
    obtain ⟨_, _, h, -⟩ := h.ins (e ▸ h0) (mt (h.cap f).1 (lmh c).2.1.not_ge)
    --> w✝¹ : Sy;  h : Rep w✝ c (lo c :: l)
    exact e ▸ h.root

noncomputable def enc (a : List Bool) (l : List ℚ) : List Sy := Classical.epsilon (Rep · a l)

theorem Rep.enc {w a l} (h : Rep w a l) : enc a l = w := Rep.unique (Classical.epsilon_spec (p := (Rep · a l)) ⟨w, h⟩) h

theorem Feas.rep {l x a} (f : Feas l x) (hx : lo a < x) : Rep (enc a l) a l := Classical.epsilon_spec (f.ex hx)

theorem Rep.mv {v w b a l} (h : Rep v a l) (h' : Rep w (b :: a) l) : Fw (.mv b) v w := by
  obtain ⟨_, r, f⟩ := h'.goUp
  --> r : Rep w✝ a l;  f : Fw (Kd.mv b) w✝ w
  rwa [h.unique r]

theorem Rep.del {w a l} (h : Rep w a (lo a :: l)) : ∃ v w', Rep w' a l ∧ Fw (.ins v) w' w := by
  obtain ⟨h0, c, e, -, f⟩ := h.feas
  --> h0 : 0 < lo a;  c : List Bool;  e : lo c = lo a;  f : Feas l (md c)
  have := e ▸ (lmh c).2.1
  --> this : lo a < md c
  have r := f.rep this
  --> r : Rep (Up.enc a l) a l
  obtain ⟨v, _, r', f⟩ := r.ins h0 (mt (r.cap f).1 this.not_ge)
  --> v : Sy;  r' : Rep w✝ a (lo a :: l);  f : Fw (Kd.ins v) (Up.enc a l) w✝
  exact ⟨v, _, r, r'.unique h ▸ f⟩

end Up

end

section -- Up.Rules


namespace Up

inductive Ct | E | N | C | Z | A | a | M | m | S | s | J | j | D | d | K | k deriving DecidableEq

@[simp] def Ct.mir : Ct → Ct
  | E => E | N => N | C => C | Z => Z | A => a | a => A | M => m | m => M | S => s | s => S
  | J => j | j => J | D => d | d => D | K => k | k => K

inductive Op | nop | fw (k : Kd) | bw (k : Kd) deriving DecidableEq

def Op.rel : Op → List Sy → List Sy → Prop
  | nop, v, w => v = w | fw k, v, w => Fw k v w | bw k, v, w => Fw k w v

structure Rule where
  (c c' : Ct) (l r : Op) (g g' : Sy → Sy → Bool)

abbrev Sy.Uc (s : Sy) := s.Us ∨ s = t
abbrev hub (a b : Sy) := a ≠ .W ∧ b ≠ .W ∧ ¬(a = .g ∧ b = .g) ∧ ¬(a.hs ∧ b.hs)
abbrev zed (a b : Sy) := ¬(a.Hs ∨ a.Vs ∨ a = .A) ∧ ¬(b.Hs ∨ b.Vs ∨ b = .A) ∧ ¬(a.hs ∧ b.hs)
def port : Mv → Ct | .A => .A | .M => .M | .S => .S

def rule (i : ℕ) : Rule :=
  let ok : Sy → Sy → Bool := fun _ _ => True
  let dn c c' b := Rule.mk c c' (.fw (.mv b)) (.fw (.mv b))
  let up c c' b := Rule.mk c c' (.bw (.mv b)) (.bw (.mv b))
  let put c v := Rule.mk c .K (.fw (.ins v)) .nop
  let spl v := Rule.mk .S .J .nop (.fw (.ins v))
    (fun a b => hub a b ∧ a ≠ .g ∧ ¬a.hs ∧ (v = .Q → b = .g ∨ b = .H) ∧ (v = .A → ¬b.hs)) ok
  let out c := Rule.mk .E c .nop .nop (hub · ·) (hub · ·)
  match i with
  | 0 => dn .A .D true (fun a b => hub a b ∧ ¬a.hs) ok
  | 1 => put .D .A (fun a _ => Sy.A.on a) (fun a _ => a = .A)
  | 2 => put .D .Q (fun a _ => a = .g ∨ a = .h) ok
  | 3 => put .D .P (fun a _ => a.hs) ok
  | 4 => put .Z .Q (fun a b => zed a b ∧ (a = .g ∨ a = .h)) ok
  | 5 => put .Z .P (zed · ·) ok
  | 6 => ⟨.K, .N, .nop, .nop, fun a _ => a ≠ .T, fun a b => a.Uc ∧ ¬(a = .P ∧ b.hs)⟩
  | 7 => up .K .N false (fun a _ => a = .T) (fun a b => a = .P ∧ b.hs)
  | 8 => dn .N .N false (fun _ b => b = .h) (fun a _ => a.Hs)
  | 9 => dn .N .N true (fun _ b => b.gs) (fun a _ => a.Vs)
  | 10 => spl .A
  | 11 => spl .Q
  | 12 => spl .P
  | 13 => up .J .m false (fun _ b => b = .T) (fun a b => hub a b ∧ Sy.T.on b)
  | 14 => ⟨.J, .C, .nop, .nop, fun _ b => b.Us, fun _ b => b.Us⟩
  | 15 => up .C .m false (fun a _ => a.Hs) (fun a b => hub a b ∧ b.hs)
  | 16 => up .C .C true (fun a _ => a = .V) (fun _ b => b = .G)
  | 17 => out .A
  | 18 => out .M
  | _ => out .S

abbrev Cf := Ct × List Sy × List Sy

def Cf.mir (X : Cf) : Cf := (X.1.mir, X.2.2, X.2.1)

@[simp] theorem Cf.mir_mir (X : Cf) : X.mir.mir = X := by obtain ⟨c, _⟩ := X; /-> c : Ct;  snd✝ : List Sy × List Sy  ⊢ (mir (c, snd✝)).mir = (c, snd✝) -/ cases c <;> rfl

def Good (v w : List Sy) := ∃ a l r, Rep v a l ∧ Rep w a r

theorem good {v w a l r} (h : Rep v a l) (k : Rep w a r) : Good v w := ⟨_, _, _, h, k⟩

structure Link where
  i : ℕ
  (v w v' w' : List Sy)
  p : Good v w
  q : Good v' w'
  l : (rule i).l.rel v v'
  r : (rule i).r.rel w w'
  g : (rule i).g (top v) (top w) ∧ (rule i).g' (top v') (top w')

def Link.src (k : Link) : Cf := ((rule k.i).c, k.v, k.w)
def Link.tgt (k : Link) : Cf := ((rule k.i).c', k.v', k.w')

/-- A path that passes no hub. -/
inductive Go : Cf → Cf → Prop
  | refl {X} : Go X X
  | trans {X Y Z} : Go X Y → Go Y Z → Go X Z
  | mir {X Y} : Go X Y → Go Y.mir X.mir
  | link (k : Link) : k.i < 17 → Go k.src k.tgt

macro "tops" : tactic => `(tactic| grind (splits := 60) only [Sy.on, top_cons])

theorem go (i : ℕ) {v w v' w'} (p : Good v w) (q : Good v' w') (l : (rule i).l.rel v v') (r : (rule i).r.rel w w')
    (g : (rule i).g (top v) (top w) ∧ (rule i).g' (top v') (top w') := by
      simp only [rule, decide_eq_true_eq] <;> tops)
    (h : i < 17 := by decide) : Go ((rule i).c, v, w) ((rule i).c', v', w') :=
  .link ⟨i, v, w, v', w', p, q, l, r, g⟩ h

end Up

end

section -- Up.Sim


namespace Up
open List

structure St where
  l : List ℚ
  a : List Bool
  r : List ℚ

abbrev St.mir (s : St) : St := ⟨s.r, s.a, s.l⟩
def St.Ok (s : St) := Feas s.l (md s.a) ∧ Feas s.r (md s.a)

inductive Step : Mv → St → St → Prop
  | A {l a b r} : Step .A ⟨l, a, md b :: r⟩ ⟨md a :: l, b, r⟩
  | S {l a b r} : hi a = md b → Step .S ⟨l, a, r⟩ ⟨l, b, lo a :: r⟩
  | M {l a b r} : hi a = md b → Step .M ⟨lo a :: l, b, r⟩ ⟨l, a, r⟩

theorem Step.mir {k s t} (h : Step k s t) : Step k.rev t.mir s.mir := by
  cases h <;> constructor <;> assumption

theorem Feas.at {l a} (f : Feas l (md a)) : Rep (enc a l) a l := f.rep (lmh a).2.1

theorem hi_md : ∀ {c a}, hi c = md a → ∃ j, c = replicate j true ++ false :: a
  | [], a, h => by have := lmh a; /-> this : 0 ≤ lo a ∧ lo a < md a ∧ md a < hi a ∧ hi a ≤ 1  ⊢ ∃ j, [] = replicate j true ++ false :: a -/ grind
  | false :: c, a, h => ⟨0, by rw [md_inj h]; /-> ⊢ false :: a = replicate 0 true ++ false :: a -/ rfl⟩
  | true :: c, a, h => by obtain ⟨j, rfl⟩ := hi_md (c := c) h; /-> j : ℕ;  h : hi (true :: (replicate j true ++ false :: a)) = md a  ⊢ ∃ j_1, true :: (replicate j true ++ false :: a) = replicate j_1 true ++ false :: a -/ exact ⟨j + 1, rfl⟩

theorem md_pos (a) : 0 < md a := (lmh a).1.trans_lt (lmh a).2.1

theorem lo_md {c a} (h : lo c = md a) : ∃ j, c = replicate j false ++ true :: a := by
  obtain ⟨b, j, rfl⟩ := lo_pos (h ▸ md_pos a)
  --> b : List Bool;  j : ℕ;  h : lo (replicate j false ++ true :: b) = md a
  --> ⊢ ∃ j_1, replicate j false ++ true :: b = replicate j_1 false ++ true :: a
  exact ⟨j, by rw [md_inj (a := b) (c := a) (by simpa using h)]⟩

/-- Where the machine is when it has decided on a move. -/
inductive Out : Mv → St → Cf → Prop
  | hub {k l a r} : hub (top (enc a l)) (top (enc a r)) → Out k ⟨l, a, r⟩ (port k, enc a l, enc a r)
  | Z {l a r c v w} : top (enc a l) = .g → top (enc a r) = .g → lo c = md a → Rep v c l → Rep w c r →
    zed (top v) (top w) → Out .A ⟨l, a, r⟩ (.Z, v, w)
  | C {l a r c} : (top (enc a l)).hs → (top (enc a r)).hs → hi c = md a → (top (enc c l)).Us →
    Out .M ⟨l, a, r⟩ (.C, enc c l, enc c r)

theorem Feas.hi {l a} (f : Feas l (hi a)) : Rep (enc a l) a l := (f.mono (lmh a).2.2.1.le).at

theorem climb {l r} (j : ℕ) {c} (f : Feas l (hi c)) (g : Feas r (hi c)) (h : Sy.G.on (top (enc (replicate j true ++ c) r))) :
    Sy.G.on (top (enc c r)) ∧ (Sy.V.on (top (enc c l)) →
      Go (.C, enc (replicate j true ++ c) l, enc (replicate j true ++ c) r) (.C, enc c l, enc c r)) := by
  induction j generalizing c with
  --> h : Sy.G.on (top (enc (replicate 0 true ++ c) r))
  --> ⊢ Sy.G.on (top (enc c r)) ∧ (Sy.V.on (top (enc c l)) → Go (Ct.C, enc (replicate 0 true ++ c) l, enc (replicate 0 true ++ c) r) (Ct.C, enc c l, enc c r))
  | zero => exact ⟨h, fun _ => .refl⟩
  | succ j ih =>
    --> ih : ∀ {c : List Bool}, Feas l (hi c) → Feas r (hi c) → Sy.G.on (top (enc (replicate j true ++ c) r)) → Sy.G.on (top (enc c r)) ∧ (Sy.V.on (top (enc c l)) → Go (Ct.C, enc (replicate j true ++ c) l, enc (replicate j true ++ c) r) (Ct.C, enc c l, enc c r))
    --> h : Sy.G.on (top (enc (replicate (j + 1) true ++ c) r))
    --> ⊢ Sy.G.on (top (enc c r)) ∧ (Sy.V.on (top (enc c l)) → Go (Ct.C, enc (replicate (j + 1) true ++ c) l, enc (replicate (j + 1) true ++ c) r) (Ct.C, enc c l, enc c r))
    simp only [replicate_succ', append_assoc, singleton_append] at h ⊢
    --> h : Sy.G.on (top (enc (replicate j true ++ true :: c) r))
    --> ⊢ Sy.G.on (top (enc c r)) ∧ (Sy.V.on (top (enc c l)) → Go (Ct.C, enc (replicate j true ++ true :: c) l, enc (replicate j true ++ true :: c) r) (Ct.C, enc c l, enc c r))
    obtain ⟨h1, h2⟩ := @ih (true :: c) f g h
    --> h1 : Sy.G.on (top (enc (true :: c) r))
    --> h2 : Sy.V.on (top (enc (true :: c) l)) → Go (Ct.C, enc (replicate j true ++ true :: c) l, enc (replicate j true ++ true :: c) r) (Ct.C, enc (true :: c) l, enc (true :: c) r)
    clear ih h
    have p := f.hi (a := true :: c); have q := g.hi (a := true :: c)
    --> p : Rep (enc (true :: c) l) (true :: c) l;  q : Rep (enc (true :: c) r) (true :: c) r
    have u := f.hi.mv p; have v := g.hi.mv q
    --> u : Fw (Kd.mv true) (enc c l) (enc (true :: c) l);  v : Fw (Kd.mv true) (enc c r) (enc (true :: c) r)
    have := u.topV; have := v.topV
    --> this✝ : top (enc c l) = Sy.G ∧ Sy.G.on (top (enc (true :: c) l)) ∨ top (enc c l) = Sy.g ∧ Sy.g.on (top (enc (true :: c) l)) ∨ top (enc (true :: c) l) = Sy.V ∧ Sy.V.on (top (enc c l)) ∨ top (enc (true :: c) l) = Sy.W ∧ Sy.W.on (top (enc c l))
    --> this : top (enc c r) = Sy.G ∧ Sy.G.on (top (enc (true :: c) r)) ∨ top (enc c r) = Sy.g ∧ Sy.g.on (top (enc (true :: c) r)) ∨ top (enc (true :: c) r) = Sy.V ∧ Sy.V.on (top (enc c r)) ∨ top (enc (true :: c) r) = Sy.W ∧ Sy.W.on (top (enc c r))
    exact ⟨by tops, fun _ => (h2 (by tops)).trans (go 16 (good p q) (good f.hi g.hi) u v)⟩

theorem sim_S {l a b r} (e : hi a = md b) (f : Feas l (md b)) (g : Feas (lo a :: r) (md b)) (g0 : Feas r (md a)) :
    ∃ X Y, Out .S ⟨l, a, r⟩ X ∧ Out .M ⟨lo a :: r, b, l⟩ Y ∧ Go X Y.mir := by
  have p := (e ▸ f).hi; have q := (e ▸ g).hi
  --> p : Rep (enc a l) a l;  q : Rep (enc a (lo a :: r)) a (lo a :: r)
  obtain ⟨v, w, q0, i⟩ := q.del
  --> v : Sy;  w : List Sy;  q0 : Rep w a r;  i : Fw (Kd.ins v) w (enc a (lo a :: r))
  obtain rfl := q0.enc
  --> q0 : Rep (enc a r) a r;  i : Fw (Kd.ins v) (enc a r) (enc a (lo a :: r))
  have m := lmh a
  --> m : 0 ≤ lo a ∧ lo a < md a ∧ md a < hi a ∧ hi a ≤ 1
  have h1 : top (enc a l) ≠ .W ∧ ¬(top (enc a l)).hs ∧ top (enc a l) ≠ .g := by have := p.cap f; /-> this : (top (enc a l) = Sy.W → md b ≤ lo a) ∧ ((top (enc a l)).hs → md b ≤ md a) ∧ (top (enc a l) = Sy.g → md b < hi a) -/ grind only
  have h2 : Sy.T.on (top (enc a (lo a :: r))) := by have := q.cap g; have := q.edge.1.1 rfl; /-> this✝ : (top (enc a (lo a :: r)) = Sy.W → md b ≤ lo a) ∧ ((top (enc a (lo a :: r))).hs → md b ≤ md a) ∧ (top (enc a (lo a :: r)) = Sy.g → md b < hi a);  this : (top (enc a (lo a :: r))).Us ∨ top (enc a (lo a :: r)) = Sy.T ∨ top (enc a (lo a :: r)) = Sy.t -/ tops
  have h3 : hub (top (enc a l)) (top (enc a r)) := by have := (q0.cap g0).1; /-> this : top (enc a r) = Sy.W → md a ≤ lo a -/ grind only
  have s : Go (.S, enc a l, enc a r) (.J, enc a l, enc a (lo a :: r)) := by
    rcases i.topI with ⟨rfl, h⟩ | ⟨rfl, h⟩ | ⟨rfl, h⟩
    --> h : Sy.A.on (top (enc a r)) ∧ top (enc a (lo a :: r)) = Sy.A ∨ (top (enc a r)).Hs ∧ top (enc a (lo a :: r)) = Sy.T
    --> i : Fw (Kd.ins Sy.A) (enc a r) (enc a (lo a :: r))
    exacts [go 10 (good p q0) (good p q) rfl i, go 11 (good p q0) (good p q) rfl i, go 12 (good p q0) (good p q) rfl i]
  suffices ∃ Y, Out .M ⟨lo a :: r, b, l⟩ Y ∧ Go (.J, enc a l, enc a (lo a :: r)) Y.mir from
    this.elim fun Y h => ⟨_, Y, .hub h3, h.1, s.trans h.2⟩
  --> ⊢ ∃ Y, Out Mv.M { l := lo a :: r, a := b, r := l } Y ∧ Go (Ct.J, enc a l, enc a (lo a :: r)) Y.mir
  clear m h1 h3 s
  obtain ⟨j, rfl⟩ := hi_md e
  --> j : ℕ;  e : hi (replicate j true ++ false :: b) = md b
  --> g : Feas (lo (replicate j true ++ false :: b) :: r) (md b)
  --> g0 : Feas r (md (replicate j true ++ false :: b))
  --> p : Rep (enc (replicate j true ++ false :: b) l) (replicate j true ++ false :: b) l
  --> q : Rep (enc (replicate j true ++ false :: b) (lo (replicate j true ++ false :: b) :: r)) (replicate j true ++ false :: b) (lo (replicate j true ++ false :: b) :: r)
  --> q0 : Rep (enc (replicate j true ++ false :: b) r) (replicate j true ++ false :: b) r
  --> i : Fw (Kd.ins v) (enc (replicate j true ++ false :: b) r) (enc (replicate j true ++ false :: b) (lo (replicate j true ++ false :: b) :: r))
  --> h2 : Sy.T.on (top (enc (replicate j true ++ false :: b) (lo (replicate j true ++ false :: b) :: r)))
  --> ⊢ ∃ Y, Out Mv.M { l := lo (replicate j true ++ false :: b) :: r, a := b, r := l } Y ∧ Go (Ct.J, enc (replicate j true ++ false :: b) l, enc (replicate j true ++ false :: b) (lo (replicate j true ++ false :: b) :: r)) Y.mir
  generalize lo _ :: r = r' at *
  --> r' : List ℚ;  g : Feas r' (md b)
  --> q : Rep (enc (replicate j true ++ false :: b) r') (replicate j true ++ false :: b) r'
  --> i : Fw (Kd.ins v) (enc (replicate j true ++ false :: b) r) (enc (replicate j true ++ false :: b) r')
  --> h2 : Sy.T.on (top (enc (replicate j true ++ false :: b) r'))
  --> ⊢ ∃ Y, Out Mv.M { l := r', a := b, r := l } Y ∧ Go (Ct.J, …, enc (replicate j true ++ false :: b) r') Y.mir
  have p1 := f.hi (a := false :: b); have q1 := g.hi (a := false :: b)
  --> p1 : Rep (enc (false :: b) l) (false :: b) l;  q1 : Rep (enc (false :: b) r') (false :: b) r'
  have u := f.at.mv p1; have u' := g.at.mv q1
  --> u : Fw (Kd.mv false) (enc b l) (enc (false :: b) l)
  --> u' : Fw (Kd.mv false) (enc b r') (enc (false :: b) r')
  have := u.topH; have := u'.topH
  --> this✝ : top (enc b l) = Sy.t ∧ Sy.t.on (top (enc (false :: b) l)) ∨ top (enc b l) = Sy.h ∧ Sy.h.on (top (enc (false :: b) l)) ∨ top (enc (false :: b) l) = Sy.T ∧ Sy.T.on (top (enc b l)) ∨ top (enc (false :: b) l) = Sy.H ∧ Sy.H.on (top (enc b l))
  --> this : top (enc b r') = Sy.t ∧ Sy.t.on (top (enc (false :: b) r')) ∨ top (enc b r') = Sy.h ∧ Sy.h.on (top (enc (false :: b) r')) ∨ top (enc (false :: b) r') = Sy.T ∧ Sy.T.on (top (enc b r')) ∨ top (enc (false :: b) r') = Sy.H ∧ Sy.H.on (top (enc b r'))
  by_cases t : top (enc (replicate j true ++ false :: b) r') = .T
  --> t : top (enc (replicate j true ++ false :: b) r') = Sy.T
  · obtain _ | j := j
    --> e : hi (replicate 0 true ++ false :: b) = md b;  g0 : Feas r (md (replicate 0 true ++ false :: b))
    --> p : Rep (enc (replicate 0 true ++ false :: b) l) (replicate 0 true ++ false :: b) l
    --> q0 : Rep (enc (replicate 0 true ++ false :: b) r) (replicate 0 true ++ false :: b) r
    --> q : Rep (enc (replicate 0 true ++ false :: b) r') (replicate 0 true ++ false :: b) r'
    --> i : Fw (Kd.ins v) (enc (replicate 0 true ++ false :: b) r) (enc (replicate 0 true ++ false :: b) r')
    --> h2 : Sy.T.on (top (enc (replicate 0 true ++ false :: b) r'))
    --> t : top (enc (replicate 0 true ++ false :: b) r') = Sy.T
    --> ⊢ ∃ Y, … ∧ Go (Ct.J, enc (replicate 0 true ++ false :: b) l, enc (replicate 0 true ++ false :: b) r') Y.mir
    · simp only [replicate, nil_append] at t ⊢
      --> t : top (enc (false :: b) r') = Sy.T
      --> ⊢ ∃ Y, Out Mv.M { l := r', a := b, r := l } Y ∧ Go (Ct.J, enc (false :: b) l, enc (false :: b) r') Y.mir
      exact ⟨_, .hub (by tops), go 13 (good p1 q1) (good f.at g.at) u u'⟩
    --> e : hi (replicate (j + 1) true ++ false :: b) = md b
    --> g0 : Feas r (md (replicate (j + 1) true ++ false :: b))
    --> p : Rep (enc (replicate (j + 1) true ++ false :: b) l) (replicate (j + 1) true ++ false :: b) l
    --> q0 : Rep (enc (replicate (j + 1) true ++ false :: b) r) (replicate (j + 1) true ++ false :: b) r
    --> q : Rep (enc (replicate (j + 1) true ++ false :: b) r') (replicate (j + 1) true ++ false :: b) r'
    --> i : Fw (Kd.ins v) (enc (replicate (j + 1) true ++ false :: b) r) (enc (replicate (j + 1) true ++ false :: b) r')
    --> h2 : Sy.T.on (top (enc (replicate (j + 1) true ++ false :: b) r'))
    --> t : top (enc (replicate (j + 1) true ++ false :: b) r') = Sy.T
    --> ⊢ ∃ Y, … ∧ Go (Ct.J, enc (replicate (j + 1) true ++ false :: b) l, enc (replicate (j + 1) true ++ false :: b) r') Y.mir
    · cases q.bit.1 (.inl t)
  --> t : ¬top (enc (replicate j true ++ false :: b) r') = Sy.T
  have s := go 14 (good p q) (good p q) rfl rfl
  --> s : Go ((rule 14).c, enc (replicate j true ++ false :: b) l, enc (replicate j true ++ false :: b) r') ((rule 14).c', enc (replicate j true ++ false :: b) l, enc (replicate j true ++ false :: b) r')
  obtain ⟨h, c⟩ := climb j (c := false :: b) f g (by tops)
  --> h : Sy.G.on (top (enc (false :: b) r'))
  --> c : Sy.V.on (top (enc (false :: b) l)) → Go (Ct.C, enc (replicate j true ++ false :: b) l, enc (replicate j true ++ false :: b) r') (Ct.C, enc (false :: b) l, enc (false :: b) r')
  by_cases t : (top (enc b l)).hs
  --> t : (top (enc b l)).hs
  · exact ⟨_, .C (by tops) t e (by tops), s⟩
  --> t : ¬(top (enc b l)).hs
  · exact ⟨_, .hub (by tops), s.trans <| (c (by tops)).trans (go 15 (good p1 q1) (good f.at g.at) u u')⟩

theorem Rep.rise {l w} (j : ℕ) {c} (h : Rep w (replicate (j + 1) false ++ c) l) (t : ¬(top w).Hs) :
    ∃ v, Rep v c l ∧ (top v).hs := by
  obtain ⟨v, r, f⟩ := h.goUp
  --> v : List Sy;  r : Rep v ((replicate j false).append c) l;  f : Fw (Kd.mv false) v w
  have := f.topH
  --> this : top v = Sy.t ∧ Sy.t.on (top w) ∨ top v = Sy.h ∧ Sy.h.on (top w) ∨ top w = Sy.T ∧ Sy.T.on (top v) ∨ top w = Sy.H ∧ Sy.H.on (top v)
  match j with
  --> h : Rep w (replicate (0 + 1) false ++ c) l;  r : Rep v ((replicate 0 false).append c) l
  | 0 => exact ⟨v, r, by tops⟩
  --> h : Rep w (replicate (j + 1 + 1) false ++ c) l;  r : Rep v ((replicate (j + 1) false).append c) l
  | j + 1 => exact r.rise j (by tops)
termination_by j

theorem Rep.topg {l w c a} (h : Rep w c l) (e : lo c = md a) (t : ¬(top w).Hs) (k : c = true :: a → Sy.g.on (top w)) :
    top (Up.enc a l) = .g := by
  obtain ⟨v, r, t⟩ : ∃ v, Rep v (true :: a) l ∧ Sy.g.on (top v) := by
    obtain ⟨_ | j, rfl⟩ := lo_md e
    --> h : Rep w (replicate 0 false ++ true :: a) l;  e : lo (replicate 0 false ++ true :: a) = md a
    --> k : replicate 0 false ++ true :: a = true :: a → Sy.g.on (top w)
    · exact ⟨w, h, k rfl⟩
    --> j : ℕ;  h : Rep w (replicate (j + 1) false ++ true :: a) l
    --> e : lo (replicate (j + 1) false ++ true :: a) = md a
    --> k : replicate (j + 1) false ++ true :: a = true :: a → Sy.g.on (top w)
    · exact (h.rise j t).imp fun _ h => ⟨h.1, .inr h.2⟩
  obtain ⟨v, r, f⟩ := r.goUp
  --> r✝ : Rep v✝ (true :: a) l;  t : Sy.g.on (top v✝);  r : Rep v a l;  f : Fw (Kd.mv true) v v✝
  have := f.topV
  --> this : top v = Sy.G ∧ Sy.G.on (top v✝) ∨ top v = Sy.g ∧ Sy.g.on (top v✝) ∨ top v✝ = Sy.V ∧ Sy.V.on (top v) ∨ top v✝ = Sy.W ∧ Sy.W.on (top v)
  rw [r.enc]; /-> ⊢ top v = Sy.g -/ tops

abbrev NI (x y : Sy) := ¬(x.Hs ∧ y.Hs) ∧ ¬(x.hs ∧ y.hs) ∧ ¬(x.Vs ∧ y.Vs) ∧ ¬(x.gs ∧ y.gs) ∧ ¬(x.Uc ∧ y.Hs) ∧ ¬(x.Hs ∧ y.Uc)

theorem Rep.sink {w a l} (h : Rep w a l) (t : (top w).hs) : ∃ s v, w = s :: v ∧ Rep v (false :: a) l ∧ s.on (top v) := by
  cases h with
  --> t : (top Up.base).hs  ⊢ ∃ s v, Up.base = s :: v ∧ Rep v [false] [] ∧ s.on (top v)
  | base => simp [Sy.hs] at t
  --> b✝ : Bool;  s : Sy;  h1 : Sy.up b✝ s;  h2 : s.on (top w✝);  t : (top (s :: w✝)).hs
  --> h : Rep w✝ (b✝ :: a) l  ⊢ ∃ s_1 v, s :: w✝ = s_1 :: v ∧ Rep v (false :: a) l ∧ s_1.on (top v)
  | up s h h1 h2 => exact ⟨_, _, rfl, by grind, h2⟩
  | _ => grind

theorem start {v w c l r} (p : Rep v c l) (q : Rep w c r) (s : ¬(top v).Hs) (t : ¬(top w).Hs) :
    ∃ v w d, lo d = lo c ∧ Rep v d l ∧ Rep w d r ∧ ¬(top v).Hs ∧ ¬(top w).Hs ∧ ¬((top v).hs ∧ (top w).hs) := by
  by_cases h : (top v).hs ∧ (top w).hs
  --> h : (top v).hs ∧ (top w).hs
  · obtain ⟨_, _, e, p, _⟩ := p.sink h.1
    --> w✝¹ : Sy;  e : v = w✝¹ :: w✝;  p : Rep w✝ (false :: c) l;  right✝ : w✝¹.on (top w✝)
    obtain ⟨_, _, rfl, q, _⟩ := q.sink h.2
    --> e : v = w✝³ :: w✝²;  p : Rep w✝² (false :: c) l;  right✝¹ : w✝³.on (top w✝²)
    --> q✝ : Rep (w✝¹ :: w✝) c r;  t : ¬(top (w✝¹ :: w✝)).Hs;  h : (top v).hs ∧ (top (w✝¹ :: w✝)).hs
    --> q : Rep w✝ (false :: c) r
    exact (start p q (by tops) (by tops) :)
  --> h : ¬((top v).hs ∧ (top w).hs)
  · exact ⟨v, w, c, rfl, p, q, s, t, h⟩
termination_by v.length
decreasing_by simp [e]

theorem slide {v w c l r f} (q : Rep w c r) (p : Rep v c l) (n : NI (top v) (top w)) (e : r.head? = some f) (hf : Feas l f) :
    ∃ v' w' d, Rep v' d l ∧ Rep w' d r ∧ NI (top v') (top w') ∧ (top w').Uc ∧ Go (.N, v, w) (.N, v', w') := by
  by_cases t : (top w).Uc
  --> t : (top w).Uc
  · exact ⟨v, w, c, p, q, n, t, .refl⟩
  --> t : ¬(top w).Uc
  cases id q with
  --> n : NI (top v) (top base);  t : ¬(top base).Uc;  p : Rep v [] l;  e : [].head? = some f
  --> q : Rep base [] []
  --> ⊢ ∃ v' w' d, Rep v' d l ∧ Rep w' d [] ∧ NI (top v') (top w') ∧ (top w').Uc ∧ Go (Ct.N, v, base) (Ct.N, v', w')
  | base => cases e
  | @dn _ _ _ b s q' h1 h2 =>
    --> b : Bool;  s : Sy;  h1 : Sy.dn b s;  h2 : s.on (top w✝);  n : NI (top v) (top (s :: w✝))
    --> t : ¬(top (s :: w✝)).Uc;  p : Rep v (b :: a✝¹) l;  q : Rep (s :: w✝) (b :: a✝¹) r;  q' : Rep w✝ a✝¹ r
    --> a✝ : Feas r (lo (b :: a✝¹))
    --> ⊢ ∃ v' w' d, Rep v' d l ∧ Rep w' d r ∧ NI (top v') (top w') ∧ (top w').Uc ∧ Go (Ct.N, v, s :: w✝) (Ct.N, v', w')
    obtain ⟨_, p', u⟩ := p.goUp
    --> h2 : s.on (top w✝¹);  n : NI (top v) (top (s :: w✝¹));  t : ¬(top (s :: w✝¹)).Uc
    --> q : Rep (s :: w✝¹) (b :: a✝¹) r;  q' : Rep w✝¹ a✝¹ r;  p' : Rep w✝ a✝¹ l;  u : Fw (Kd.mv b) w✝ v
    --> ⊢ ∃ v' w' d, Rep v' d l ∧ Rep w' d r ∧ NI (top v') (top w') ∧ (top w').Uc ∧ Go (Ct.N, v, s :: w✝¹) (Ct.N, v', w')
    obtain ⟨_, _, d, a1, a2, a3, a4, g⟩ := slide q' p' (by cases b; (have := u.topH; tops); (have := u.topV; tops)) e hf
    --> h2 : s.on (top w✝³);  n : NI (top v) (top (s :: w✝³));  t : ¬(top (s :: w✝³)).Uc
    --> q : Rep (s :: w✝³) (b :: a✝¹) r;  q' : Rep w✝³ a✝¹ r;  p' : Rep w✝² a✝¹ l;  u : Fw (Kd.mv b) w✝² v
    --> d : List Bool;  a1 : Rep w✝¹ d l;  a2 : Rep w✝ d r;  a3 : NI (top w✝¹) (top w✝);  a4 : (top w✝).Uc
    --> g : Go (Ct.N, w✝², w✝³) (Ct.N, w✝¹, w✝)
    --> ⊢ ∃ v' w' d, Rep v' d l ∧ Rep w' d r ∧ NI (top v') (top w') ∧ (top w').Uc ∧ Go (Ct.N, v, s :: w✝³) (Ct.N, v', w')
    refine ⟨_, _, d, a1, a2, a3, a4, .trans ?_ g⟩
    --> ⊢ Go (Ct.N, v, s :: w✝³) (Ct.N, w✝², w✝³)
    clear a3 a4
    cases b
    --> h1 : Sy.dn false s;  p : Rep v (false :: a✝¹) l;  q : Rep (s :: w✝³) (false :: a✝¹) r
    --> a✝ : Feas r (lo (false :: a✝¹));  u : Fw (Kd.mv false) w✝² v
    · have := u.topH; /-> this : top w✝² = Sy.t ∧ Sy.t.on (top v) ∨ top w✝² = Sy.h ∧ Sy.h.on (top v) ∨ top v = Sy.T ∧ Sy.T.on (top w✝²) ∨ top v = Sy.H ∧ Sy.H.on (top w✝²) -/ exact (go 8 (good q' p') (good q p) (q'.mv q) u).mir
    --> h1 : Sy.dn true s;  p : Rep v (true :: a✝¹) l;  q : Rep (s :: w✝³) (true :: a✝¹) r
    --> a✝ : Feas r (lo (true :: a✝¹));  u : Fw (Kd.mv true) w✝² v
    · have := u.topV; /-> this : top w✝² = Sy.G ∧ Sy.G.on (top v) ∨ top w✝² = Sy.g ∧ Sy.g.on (top v) ∨ top v = Sy.V ∧ Sy.V.on (top w✝²) ∨ top v = Sy.W ∧ Sy.W.on (top w✝²) -/ exact (go 9 (good q' p') (good q p) (q'.mv q) u).mir
  | @up _ _ _ b s q' h1 h2 =>
    --> b : Bool;  s : Sy;  h1 : Sy.up b s;  h2 : s.on (top w✝);  q : Rep (s :: w✝) c r
    --> n : NI (top v) (top (s :: w✝));  t : ¬(top (s :: w✝)).Uc;  q' : Rep w✝ (b :: c) r
    --> ⊢ ∃ v' w' d, Rep v' d l ∧ Rep w' d r ∧ NI (top v') (top w') ∧ (top w').Uc ∧ Go (Ct.N, v, s :: w✝) (Ct.N, v', w')
    have : lo (b :: c) ≤ f ∧ lo c < f := by
      obtain ⟨r, rfl⟩ := head?_eq_some_iff.1 e
      --> e : (f :: r).head? = some f;  q : Rep (s :: w✝) c (f :: r);  q' : Rep w✝ (b :: c) (f :: r)
      have := q.edge; have := lmh c
      --> this✝ : (f = lo c ↔ (top (s :: w✝)).Us ∨ top (s :: w✝) = Sy.T ∨ top (s :: w✝) = Sy.t) ∧ ((top (s :: w✝)).hs → lo c ≤ f) ∧ ((top (s :: w✝)).gs → md c ≤ f)
      --> this : 0 ≤ lo c ∧ lo c < md c ∧ md c < hi c ∧ hi c ≤ 1
      clear n; cases b <;> grind
    obtain ⟨_, p'⟩ := p.goDn (hf.mono this.1) (mt (p.cap hf).1 this.2.not_ge)
    --> h2 : s.on (top w✝¹);  q : Rep (s :: w✝¹) c r;  n : NI (top v) (top (s :: w✝¹))
    --> t : ¬(top (s :: w✝¹)).Uc;  q' : Rep w✝¹ (b :: c) r;  p' : Rep w✝ (b :: c) l
    --> ⊢ ∃ v' w' d, Rep v' d l ∧ Rep w' d r ∧ NI (top v') (top w') ∧ (top w').Uc ∧ Go (Ct.N, v, s :: w✝¹) (Ct.N, v', w')
    have u := p.mv p'
    --> u : Fw (Kd.mv b) v w✝
    obtain ⟨_, _, d, a1, a2, a3, a4, g⟩ := slide q' p' (by cases b; (have := u.topH; tops); (have := u.topV; tops)) e hf
    --> h2 : s.on (top w✝³);  q : Rep (s :: w✝³) c r;  n : NI (top v) (top (s :: w✝³))
    --> t : ¬(top (s :: w✝³)).Uc;  q' : Rep w✝³ (b :: c) r;  p' : Rep w✝² (b :: c) l;  u : Fw (Kd.mv b) v w✝²
    --> d : List Bool;  a1 : Rep w✝¹ d l;  a2 : Rep w✝ d r;  a3 : NI (top w✝¹) (top w✝);  a4 : (top w✝).Uc
    --> g : Go (Ct.N, w✝², w✝³) (Ct.N, w✝¹, w✝)
    --> ⊢ ∃ v' w' d, Rep v' d l ∧ Rep w' d r ∧ NI (top v') (top w') ∧ (top w').Uc ∧ Go (Ct.N, v, s :: w✝³) (Ct.N, v', w')
    refine ⟨_, _, d, a1, a2, a3, a4, .trans ?_ g⟩
    --> ⊢ Go (Ct.N, v, s :: w✝³) (Ct.N, w✝², w✝³)
    clear a3 a4
    cases b
    --> h1 : Sy.up false s;  q' : Rep w✝³ (false :: c) r;  this : lo (false :: c) ≤ f ∧ lo c < f
    --> p' : Rep w✝² (false :: c) l;  u : Fw (Kd.mv false) v w✝²
    · have := u.topH; /-> this : top v = Sy.t ∧ Sy.t.on (top w✝²) ∨ top v = Sy.h ∧ Sy.h.on (top w✝²) ∨ top w✝² = Sy.T ∧ Sy.T.on (top v) ∨ top w✝² = Sy.H ∧ Sy.H.on (top v) -/ exact go 8 (good p q) (good p' q') u (q.mv q')
    --> h1 : Sy.up true s;  q' : Rep w✝³ (true :: c) r;  this : lo (true :: c) ≤ f ∧ lo c < f
    --> p' : Rep w✝² (true :: c) l;  u : Fw (Kd.mv true) v w✝²
    · have := u.topV; /-> this : top v = Sy.G ∧ Sy.G.on (top w✝²) ∨ top v = Sy.g ∧ Sy.g.on (top w✝²) ∨ top w✝² = Sy.V ∧ Sy.V.on (top v) ∨ top w✝² = Sy.W ∧ Sy.W.on (top v) -/ exact go 9 (good p q) (good p' q') u (q.mv q')
  | _ => exact absurd (by tops) t
termination_by w.length

theorem leave {v w c l r a} (p : Rep v c (md a :: l)) (q : Rep w c r) (t : (top v).Uc) (n : ¬(top w).Hs)
    (n' : ¬((top v).hs ∧ (top w).hs)) : ∃ X, Out .A ⟨l, a, r⟩ X ∧ Go X (.N, v, w) := by
  have e := (p.edge.1.2 (by tops)).symm
  --> e : lo c = md a
  rw [← e] at p
  --> p : Rep v c (lo c :: l)
  have z {v w c} (p : Rep v c l) (q : Rep w c r) (e : lo c = md a) (z : zed (top v) (top w))
      (k : c = true :: a → Sy.g.on (top v) ∧ Sy.g.on (top w)) : Out .A ⟨l, a, r⟩ (.Z, v, w) :=
    .Z (p.topg e (by tops) (k · |>.1)) (q.topg e (by tops) (k · |>.2)) e p q z
  by_cases h : top v = .P ∧ (top w).hs
  --> h : top v = Sy.P ∧ (top w).hs
  · obtain ⟨_, _, rfl, q', _⟩ := q.sink h.2
    --> w✝¹ : Sy;  q : Rep (w✝¹ :: w✝) c r;  n : ¬(top (w✝¹ :: w✝)).Hs
    --> n' : ¬((top v).hs ∧ (top (w✝¹ :: w✝)).hs);  h : top v = Sy.P ∧ (top (w✝¹ :: w✝)).hs
    --> q' : Rep w✝ (false :: c) r;  right✝ : w✝¹.on (top w✝)
    --> ⊢ ∃ X, Out Mv.A { l := l, a := a, r := r } X ∧ Go X (Ct.N, v, w✝¹ :: w✝)
    cases id p with
    | P p' o =>
      --> q : Rep (w✝² :: w✝¹) c r;  n : ¬(top (w✝² :: w✝¹)).Hs;  q' : Rep w✝¹ (false :: c) r
      --> right✝ : w✝².on (top w✝¹);  o : Sy.P.on (top w✝);  p : Rep (Sy.P :: w✝) c (lo c :: l)
      --> t : (top (Sy.P :: w✝)).Uc;  n' : ¬((top (Sy.P :: w✝)).hs ∧ (top (w✝² :: w✝¹)).hs)
      --> h : top (Sy.P :: w✝) = Sy.P ∧ (top (w✝² :: w✝¹)).hs;  a✝ : 0 < lo c;  p' : Rep w✝ (false :: c) l
      --> ⊢ ∃ X, Out Mv.A { l := l, a := a, r := r } X ∧ Go X (Ct.N, Sy.P :: w✝, w✝² :: w✝¹)
      have k := p.dn (b := false) .T (by decide) (by simp [Sy.on]) p.feas
      --> k : Rep (Sy.T :: Sy.P :: w✝) (false :: c) (lo c :: l)
      obtain ⟨_, _, rfl⟩ := p'.cons
      --> q : Rep (w✝³ :: w✝²) c r;  n : ¬(top (w✝³ :: w✝²)).Hs;  q' : Rep w✝² (false :: c) r
      --> right✝ : w✝³.on (top w✝²);  o : Sy.P.on (top (w✝¹ :: w✝));  p : Rep (Sy.P :: w✝¹ :: w✝) c (lo c :: l)
      --> t : (top (Sy.P :: w✝¹ :: w✝)).Uc;  n' : ¬((top (Sy.P :: w✝¹ :: w✝)).hs ∧ (top (w✝³ :: w✝²)).hs)
      --> h : top (Sy.P :: w✝¹ :: w✝) = Sy.P ∧ (top (w✝³ :: w✝²)).hs;  p' : Rep (w✝¹ :: w✝) (false :: c) l
      --> k : Rep (Sy.T :: Sy.P :: w✝¹ :: w✝) (false :: c) (lo c :: l)
      --> ⊢ ∃ X, Out Mv.A { l := l, a := a, r := r } X ∧ Go X (Ct.N, Sy.P :: w✝¹ :: w✝, w✝³ :: w✝²)
      exact ⟨_, z p' q' e (by tops) (by simp), (go 5 (good p' q') (good k q') (.T o) rfl).trans
        (go 7 (good k q') (good p q) (p.mv k) (q.mv q'))⟩
    | _ => exact absurd h.1 (by tops)
  --> h : ¬(top v = Sy.P ∧ (top w).hs)
  obtain ⟨u, v', p', i⟩ := p.del
  --> u : Sy;  v' : List Sy;  p' : Rep v' c l;  i : Fw (Kd.ins u) v' v
  have s := go 6 (good p q) (good p q) rfl rfl
  --> s : Go ((rule 6).c, v, w) ((rule 6).c', v, w)
  have b1 := p.bit; have b2 := p'.bit; have b3 := q.bit
  --> b1 : ((top v).Hs → c.headD true = false) ∧ ((top v).Vs ∨ top v = Sy.A → c.headD true = true)
  --> b2 : ((top v').Hs → c.headD true = false) ∧ ((top v').Vs ∨ top v' = Sy.A → c.headD true = true)
  --> b3 : ((top w).Hs → c.headD true = false) ∧ ((top w).Vs ∨ top w = Sy.A → c.headD true = true)
  have b4 : c.headD true = true ↔ c = true :: a := by obtain ⟨_ | j, rfl⟩ := lo_md e <;> simp [replicate]
  have g1 := good p' q; have g2 := good p q
  --> g1 : Good v' w;  g2 : Good v w
  have ti := i.topI
  --> ti : TopI u (top v') (top v)
  by_cases k : c = true :: a → Sy.g.on (top v') ∧ Sy.g.on (top w)
  --> k : c = true :: a → Sy.g.on (top v') ∧ Sy.g.on (top w)
  · have : zed (top v') (top w) := by clear z; tops
    refine ⟨_, z p' q e this k, .trans ?_ s⟩
    --> ⊢ Go (Ct.Z, v', w) ((rule 6).c, v, w)
    clear z
    rcases ti with ⟨rfl, h⟩ | ⟨rfl, h⟩ | ⟨rfl, h⟩
    --> h : Sy.A.on (top v') ∧ top v = Sy.A ∨ (top v').Hs ∧ top v = Sy.T;  i : Fw (Kd.ins Sy.A) v' v
    exacts [absurd h (by tops), go 4 g1 g2 i rfl, go 5 g1 g2 i rfl]
  --> k : ¬(c = true :: a → Sy.g.on (top v') ∧ Sy.g.on (top w))
  clear z
  obtain ⟨rfl, k⟩ := Classical.not_imp.1 k
  --> k✝ : ¬(Sy.g.on (top v') ∧ Sy.g.on (top w));  p : Rep v (true :: a) (lo (true :: a) :: l)
  --> q : Rep w (true :: a) r;  e : lo (true :: a) = md a;  p' : Rep v' (true :: a) l
  --> b1 : ((top v).Hs → (true :: a).headD true = false) ∧ ((top v).Vs ∨ top v = Sy.A → (true :: a).headD true = true)
  --> b2 : ((top v').Hs → (true :: a).headD true = false) ∧ ((top v').Vs ∨ top v' = Sy.A → (true :: a).headD true = true)
  --> b3 : ((top w).Hs → (true :: a).headD true = false) ∧ ((top w).Vs ∨ top w = Sy.A → (true :: a).headD true = true)
  --> b4 : (true :: a).headD true = true ↔ true :: a = true :: a
  --> k : ¬(true :: a = true :: a → Sy.g.on (top v') ∧ Sy.g.on (top w))
  obtain ⟨_, p0, f⟩ := p'.goUp; obtain rfl := p0.enc
  --> p0 : Rep (enc a l) a l;  f : Fw (Kd.mv true) (enc a l) v'
  obtain ⟨_, q0, g⟩ := q.goUp; obtain rfl := q0.enc
  --> q0 : Rep (enc a r) a r;  g : Fw (Kd.mv true) (enc a r) w
  have : hub (top (enc a l)) (top (enc a r)) ∧ ¬(top (enc a l)).hs := by have := f.topV; have := g.topV; /-> this✝ : top (enc a l) = Sy.G ∧ Sy.G.on (top v') ∨ top (enc a l) = Sy.g ∧ Sy.g.on (top v') ∨ top v' = Sy.V ∧ Sy.V.on (top (enc a l)) ∨ top v' = Sy.W ∧ Sy.W.on (top (enc a l));  this : top (enc a r) = Sy.G ∧ Sy.G.on (top w) ∨ top (enc a r) = Sy.g ∧ Sy.g.on (top w) ∨ top w = Sy.V ∧ Sy.V.on (top (enc a r)) ∨ top w = Sy.W ∧ Sy.W.on (top (enc a r)) -/ tops
  refine ⟨_, .hub this.1, (go 0 (good p0 q0) g1 f g).trans (.trans ?_ s)⟩
  --> ⊢ Go ((rule 0).c', v', w) ((rule 6).c, v, w)
  rcases ti with ⟨rfl, h⟩ | ⟨rfl, h⟩ | ⟨rfl, h⟩
  --> h : Sy.A.on (top v') ∧ top v = Sy.A ∨ (top v').Hs ∧ top v = Sy.T;  i : Fw (Kd.ins Sy.A) v' v
  exacts [go 1 g1 g2 i rfl, go 2 g1 g2 i rfl, go 3 g1 g2 i rfl]

theorem sim {k s t} (h : Step k s t) (a : s.Ok) (b : t.Ok) : ∃ X Y, Out k s X ∧ Out k.rev t.mir Y ∧ Go X Y.mir := by
  cases h with
  --> l✝ : List ℚ;  a✝ b✝ : List Bool;  r✝ : List ℚ;  e : hi a✝ = md b✝
  --> a : { l := l✝, a := a✝, r := r✝ }.Ok;  b : { l := l✝, a := b✝, r := lo a✝ :: r✝ }.Ok
  --> ⊢ ∃ X Y, Out Mv.S { l := l✝, a := a✝, r := r✝ } X ∧ Out Mv.S.rev { l := l✝, a := b✝, r := lo a✝ :: r✝ }.mir Y ∧ Go X Y.mir
  | S e => exact sim_S e b.1 b.2 a.2
  --> l✝ : List ℚ;  a✝ b✝ : List Bool;  r✝ : List ℚ;  e : hi a✝ = md b✝
  --> a : { l := lo a✝ :: l✝, a := b✝, r := r✝ }.Ok;  b : { l := l✝, a := a✝, r := r✝ }.Ok
  --> ⊢ ∃ X Y, Out Mv.M { l := lo a✝ :: l✝, a := b✝, r := r✝ } X ∧ Out Mv.M.rev { l := l✝, a := a✝, r := r✝ }.mir Y ∧ Go X Y.mir
  | M e => obtain ⟨X, Y, p, q, g⟩ := sim_S e a.2 a.1 b.1; /-> X Y : Cf;  p : Out Mv.S { l := { l := lo a✝ :: l✝, a := b✝, r := r✝ }.r, a := a✝, r := l✝ } X;  q : Out Mv.M { l := lo a✝ :: l✝, a := b✝, r := { l := lo a✝ :: l✝, a := b✝, r := r✝ }.r } Y;  g : Go X Y.mir -/ exact ⟨Y, X, q, p, by simpa using g.mir⟩
  | @A l c d r =>
    --> l : List ℚ;  c d : List Bool;  r : List ℚ;  a : { l := l, a := c, r := md d :: r }.Ok
    --> b : { l := md c :: l, a := d, r := r }.Ok
    --> ⊢ ∃ X Y, Out Mv.A { l := l, a := c, r := md d :: r } X ∧ Out Mv.A.rev { l := md c :: l, a := d, r := r }.mir Y ∧ Go X Y.mir
    obtain ⟨h0, x, e, -, f⟩ := b.1
    --> h0 : 0 < md c;  x : List Bool;  e : lo x = md c;  f : Feas l (md x)
    have p := Feas.rep (l := md c :: l) (a := true :: c) ⟨h0, x, e, le_rfl, f⟩ (by have := lmh x; /-> this : 0 ≤ lo x ∧ lo x < md x ∧ md x < hi x ∧ hi x ≤ 1  ⊢ lo (true :: c) < hi x -/ grind)
    --> p : Rep (enc (true :: c) (md c :: l)) (true :: c) (md c :: l)
    obtain ⟨_, q⟩ := a.2.at.goDn (b := true) a.2 (mt (a.2.at.cap a.2).1 (lmh c).2.1.not_ge)
    --> w✝ : List Sy
    --> q : Rep w✝ (true :: { l := l, a := c, r := md d :: r }.a) { l := l, a := c, r := md d :: r }.r
    obtain ⟨v, w, y, e, p, q, n1, n2, n3⟩ := start p q (mt p.bit.1 (by simp)) (mt q.bit.1 (by simp))
    --> v w : List Sy;  y : List Bool;  e : lo y = lo (true :: c);  p : Rep v y (md c :: l)
    --> q : Rep w y { l := l, a := c, r := md d :: r }.r;  n1 : ¬(top v).Hs;  n2 : ¬(top w).Hs
    --> n3 : ¬((top v).hs ∧ (top w).hs)
    have := p.edge.1.1 e.symm
    --> this : (top v).Us ∨ top v = Sy.T ∨ top v = Sy.t
    obtain ⟨v', w', z, p', q', n, t, g⟩ := slide q p (by tops) rfl b.1
    --> v' w' : List Sy;  z : List Bool;  p' : Rep v' z (md c :: l)
    --> q' : Rep w' z { l := l, a := c, r := md d :: r }.r;  n : NI (top v') (top w');  t : (top w').Uc
    --> g : Go (Ct.N, v, w) (Ct.N, v', w')
    obtain ⟨X, o, g1⟩ := leave p q (by tops) n2 n3
    --> X : Cf;  o : Out Mv.A { l := l, a := c, r := { l := l, a := c, r := md d :: r }.r } X
    --> g1 : Go X (Ct.N, v, w)
    obtain ⟨Y, o', g2⟩ := leave q' p' t (by tops) (by tops)
    --> Y : Cf;  o' : Out Mv.A { l := r, a := d, r := md c :: l } Y;  g2 : Go Y (Ct.N, w', v')
    exact ⟨X, Y, o, o', g1.trans (g.trans g2.mir)⟩

noncomputable abbrev St.v (s : St) := enc s.a s.l
noncomputable abbrev St.w (s : St) := enc s.a s.r
abbrev St.Hub (s : St) := hub (top s.v) (top s.w)
noncomputable def St.only (s : St) : Mv := if top s.v = .g then .A else .M

theorem Out.hub_eq {k s X} (h : Out k s X) (t : s.Hub) : X = (port k, s.v, s.w) := by
  cases h <;> grind only

theorem Out.only {k s X} (h : Out k s X) (t : ¬s.Hub) : k = s.only := by
  cases h <;> grind only [St.only]

theorem Out.pass {k k' s X Y} (h : Out k s X) (h' : Out k' s.mir Y) (o : s.Ok) (t : ¬s.Hub) : Go Y.mir X := by
  obtain ⟨l, a, r⟩ := s
  --> l : List ℚ;  a : List Bool;  r : List ℚ;  h : Out k { l := l, a := a, r := r } X
  --> h' : Out k' { l := l, a := a, r := r }.mir Y;  o : { l := l, a := a, r := r }.Ok
  --> t : ¬{ l := l, a := a, r := r }.Hub
  rcases h with _ | ⟨_, _, e, p, q, z⟩ | ⟨_, _, e, u⟩ <;> rcases h' with _ | ⟨_, _, e', p', q', z'⟩ | ⟨_, _, e', u'⟩ <;>
    try (exfalso; grind only)
  --> v✝¹ w✝¹ : List Sy;  z : zed (top v✝¹) (top w✝¹);  p : Rep v✝¹ c✝¹ l;  e : lo c✝¹ = md a
  --> a✝³ : top (enc a l) = Sy.g;  q : Rep w✝¹ c✝¹ r;  a✝² : top (enc a r) = Sy.g;  v✝ w✝ : List Sy
  --> z' : zed (top v✝) (top w✝);  p' : Rep v✝ c✝ { l := l, a := a, r := r }.r
  --> e' : lo c✝ = md { l := l, a := a, r := r }.a
  --> a✝¹ : top (enc { l := l, a := a, r := r }.a { l := l, a := a, r := r }.r) = Sy.g
  --> q' : Rep w✝ c✝ { l := l, a := a, r := r }.l
  --> a✝ : top (enc { l := l, a := a, r := r }.a { l := l, a := a, r := r }.l) = Sy.g
  --> ⊢ Go (Cf.mir (Ct.Z, v✝, w✝)) (Ct.Z, v✝¹, w✝¹)
  next =>
    obtain ⟨i, rfl⟩ := lo_md e
    --> i : ℕ;  p : Rep v✝¹ (replicate i false ++ true :: a) l
    --> e : lo (replicate i false ++ true :: a) = md a;  q : Rep w✝¹ (replicate i false ++ true :: a) r
    obtain ⟨j, rfl⟩ := lo_md e'
    --> j : ℕ
    --> p' : Rep v✝ (replicate j false ++ true :: { l := l, a := a, r := r }.a) { l := l, a := a, r := r }.r
    --> e' : lo (replicate j false ++ true :: { l := l, a := a, r := r }.a) = md { l := l, a := a, r := r }.a
    --> q' : Rep w✝ (replicate j false ++ true :: { l := l, a := a, r := r }.a) { l := l, a := a, r := r }.l
    have key {i j l v w} (h : i < j) (p : Rep v (replicate i false ++ true :: a) l)
        (q : Rep w (replicate j false ++ true :: a) l) (t : ¬(top w).Hs) : (top v).hs := by
      rw [show j = j - i - 1 + 1 + i by omega, replicate_add, append_assoc] at q
      --> q : Rep w (replicate (j - i - 1 + 1) false ++ (replicate i false ++ true :: a)) l
      obtain ⟨_, r, h⟩ := q.rise _ t
      --> o : { l := l✝, a := a, r := r✝ }.Ok;  t✝ : ¬{ l := l✝, a := a, r := r✝ }.Hub
      --> z : zed (top v✝¹) (top w✝²);  a✝² : top (enc a r✝) = Sy.g;  z' : zed (top v✝) (top w✝¹)
      --> a✝¹ : top (enc { l := l✝, a := a, r := r✝ }.a { l := l✝, a := a, r := r✝ }.r) = Sy.g
      --> a✝ : top (enc { l := l✝, a := a, r := r✝ }.a { l := l✝, a := a, r := r✝ }.l) = Sy.g
      --> q✝ : Rep w✝² (replicate i✝ false ++ true :: a) r✝
      --> p' : Rep v✝ (replicate j✝ false ++ true :: { l := l✝, a := a, r := r✝ }.a) { l := l✝, a := a, r := r✝ }.r
      --> e' : lo (replicate j✝ false ++ true :: { l := l✝, a := a, r := r✝ }.a) = md { l := l✝, a := a, r := r✝ }.a
      --> q' : Rep w✝¹ (replicate j✝ false ++ true :: { l := l✝, a := a, r := r✝ }.a) { l := l✝, a := a, r := r✝ }.l
      --> r : Rep w✝ (replicate i false ++ true :: a) l;  h : (top w✝).hs
      rwa [p.unique r]
    rcases lt_trichotomy i j with h | rfl | h
    --> h : i < j
    · exact (z.2.2 ⟨key h p q' (mt .inl z'.2.1), key h q p' (mt .inl z'.1)⟩).elim
    --> p' : Rep v✝ (replicate i false ++ true :: { l := l, a := a, r := r }.a) { l := l, a := a, r := r }.r
    --> e' : lo (replicate i false ++ true :: { l := l, a := a, r := r }.a) = md { l := l, a := a, r := r }.a
    --> q' : Rep w✝ (replicate i false ++ true :: { l := l, a := a, r := r }.a) { l := l, a := a, r := r }.l
    · rw [p.unique q', q.unique p']; /-> ⊢ Go (Cf.mir (Ct.Z, v✝, w✝)) (Ct.Z, w✝, v✝) -/ exact .refl
    --> h : j < i
    · exact (z'.2.2 ⟨key h p' q (mt .inl z.2.1), key h q' p (mt .inl z.1)⟩).elim
  --> u : (top (enc c✝¹ l)).Us;  e : hi c✝¹ = md a;  a✝³ : (top (enc a l)).hs;  a✝² : (top (enc a r)).hs
  --> u' : (top (enc c✝ { l := l, a := a, r := r }.r)).Us;  e' : hi c✝ = md { l := l, a := a, r := r }.a
  --> a✝¹ : (top (enc { l := l, a := a, r := r }.a { l := l, a := a, r := r }.r)).hs
  --> a✝ : (top (enc { l := l, a := a, r := r }.a { l := l, a := a, r := r }.l)).hs
  --> ⊢ Go (Cf.mir (Ct.C, enc c✝ { l := l, a := a, r := r }.r, enc c✝ { l := l, a := a, r := r }.l)) (Ct.C, enc c✝¹ l, enc c✝¹ r)
  next =>
    obtain ⟨i, rfl⟩ := hi_md e
    --> i : ℕ;  u : (top (enc (replicate i true ++ false :: a) l)).Us
    --> e : hi (replicate i true ++ false :: a) = md a
    --> ⊢ Go … (Ct.C, enc (replicate i true ++ false :: a) l, enc (replicate i true ++ false :: a) r)
    obtain ⟨j, rfl⟩ := hi_md e'
    --> j : ℕ
    --> u' : (top (enc (replicate j true ++ false :: { l := l, a := a, r := r }.a) { l := l, a := a, r := r }.r)).Us
    --> e' : hi (replicate j true ++ false :: { l := l, a := a, r := r }.a) = md { l := l, a := a, r := r }.a
    --> ⊢ Go (Cf.mir (Ct.C, enc (replicate j true ++ false :: { l := l, a := a, r := r }.a) { l := l, a := a, r := r }.r, enc (replicate j true ++ false :: { l := l, a := a, r := r }.a) { l := l, a := a, r := r }.l)) …
    obtain ⟨f, g⟩ : Feas l (md a) ∧ Feas r (md a) := o
    rcases le_total i j with h | h <;> obtain ⟨d, rfl⟩ := Nat.exists_eq_add_of_le' h <;>
      simp only [replicate_add, append_assoc] at u u' ⊢
    --> d : ℕ
    --> e' : hi (replicate (d + i) true ++ false :: { l := l, a := a, r := r }.a) = md { l := l, a := a, r := r }.a
    --> h : i ≤ d + i;  u' : (top (enc (replicate d true ++ (replicate i true ++ false :: a)) r)).Us
    --> ⊢ Go (Cf.mir (Ct.C, enc (replicate d true ++ (replicate i true ++ false :: a)) r, enc (replicate d true ++ (replicate i true ++ false :: a)) l)) …
    · exact (climb d (e ▸ f) (e ▸ g) (by tops)).2 (by tops)
    --> u' : (top (enc (replicate j true ++ false :: a) r)).Us;  d : ℕ
    --> e : hi (replicate (d + j) true ++ false :: a) = md a;  h : j ≤ d + j
    --> u : (top (enc (replicate d true ++ (replicate j true ++ false :: a)) l)).Us
    --> ⊢ Go (Cf.mir (Ct.C, enc (replicate j true ++ false :: a) r, enc (replicate j true ++ false :: a) l)) (Ct.C, enc (replicate d true ++ (replicate j true ++ false :: a)) l, enc (replicate d true ++ (replicate j true ++ false :: a)) r)
    · exact ((climb d (e' ▸ g) (e' ▸ f) (by tops)).2 (by tops)).mir

end Up

end

section -- Up.Chain


namespace Up
open Finset

abbrev Ev := Mv × St × Mv
abbrev Ev.mir (x : Ev) : Ev := (x.2.2, x.2.1.mir, x.1)
def Nx (x y : Ev) := Step x.2.2 x.2.1 y.2.1 ∧ y.1 = x.2.2.rev
def Ev.wt (x : Ev) : ℕ := if x.1 = .S ∧ x.2.2 = .S then 1 else 2
def isS (k : Mv) : ℤ := if k = .S then 1 else 0
def Ev.tri (x : Ev) := isS x.1 + isS x.2.2

theorem Step.det {k s t u} (h : Step k s t) (g : Step k s u) : t = u := by
  obtain ⟨l, a, r⟩ := s
  --> l : List ℚ;  a : List Bool;  r : List ℚ;  h : Step k { l := l, a := a, r := r } t
  --> g : Step k { l := l, a := a, r := r } u
  have (a b : List Bool) (h : lo a = lo b) (k : hi a = hi b) : a = b := by have := lmh a; have := lmh b; have := tri' a b; /-> this✝¹ : 0 ≤ lo a ∧ lo a < md a ∧ md a < hi a ∧ hi a ≤ 1;  this✝ : 0 ≤ lo b ∧ lo b < md b ∧ md b < hi b ∧ hi b ≤ 1;  this : a = b ∨ hi a ≤ lo b ∨ hi b ≤ lo a ∨ (lo b ≤ lo a ∧ hi a ≤ md b ∨ md b ≤ lo a ∧ hi a ≤ hi b) ∨ lo a ≤ lo b ∧ hi b ≤ md a ∨ md a ≤ lo b ∧ hi b ≤ hi a -/ grind
  have := @md_inj
  --> this : ∀ {a c : List Bool}, md a = md c → a = c
  generalize e : St.mk l a r = s at g
  --> e : { l := l, a := a, r := r } = s;  g : Step k s u
  cases h <;> cases g <;> grind only

def Sub1 {α} (p : α → ℝ) (Q : α → Prop) := ∀ S : Finset α, (∀ x ∈ S, Q x) → ∑ x ∈ S, p x ≤ 1

theorem kraft_chain {α ι : Type} [Nonempty α] {p : α → ℝ} {R : α → α → Prop} (h0 : ∀ x, 0 ≤ p x) (h : ∀ x, Sub1 p (R x)) {Q} (q : Sub1 p Q)
    (n) {S : Finset ι} (f : ι → List α) (i : Set.InjOn f S) (k : ∀ i ∈ S, (f i).length = n ∧ (∀ x ∈ (f i).head?, Q x) ∧ (f i).IsChain R) :
    ∑ i ∈ S, ((f i).map p).prod ≤ 1 := by
  classical
  inhabit α
  --> inhabited_h : Inhabited α
  induction n generalizing S f Q with
  | zero =>
    --> k : ∀ i ∈ S, (f i).length = 0 ∧ (∀ x ∈ (f i).head?, Q x) ∧ List.IsChain R (f i)
    simp only [List.length_eq_zero_iff] at k
    --> k : ∀ i ∈ S, f i = [] ∧ (∀ x ∈ (f i).head?, Q x) ∧ List.IsChain R (f i)
    rw [sum_congr rfl fun i h => by rw [(k i h).1]]
    --> ⊢ ∑ i ∈ S, (List.map p []).prod ≤ 1
    simpa using card_le_one.2 fun a ha b hb => i ha hb ((k a ha).1.trans (k b hb).1.symm)
  | succ n ih =>
    --> ih : ∀ {Q : α → Prop}, Sub1 p Q → ∀ {S : Finset ι} (f : ι → List α), Set.InjOn f ↑S → (∀ i ∈ S, (f i).length = n ∧ (∀ x ∈ (f i).head?, Q x) ∧ List.IsChain R (f i)) → ∑ i ∈ S, (List.map p (f i)).prod ≤ 1
    --> k : ∀ i ∈ S, (f i).length = n + 1 ∧ (∀ x ∈ (f i).head?, Q x) ∧ List.IsChain R (f i)
    have c (i) (h : i ∈ S) : f i = (f i).headI :: (f i).tail := by have := (k i h).1; revert this; /-> ⊢ (f i).length = n + 1 → f i = (f i).headI :: (f i).tail -/ cases f i <;> simp
    rw [← sum_fiberwise_of_maps_to fun _ => mem_image_of_mem fun i => (f i).headI]
    --> ⊢ ∑ j ∈ image (fun i => (f i).headI) S, ∑ i ∈ S with (f i).headI = j, (List.map p (f i)).prod ≤ 1
    refine (sum_le_sum fun x _ => ?_).trans (q _ (forall_mem_image.2 fun i h => (k i h).2.1 _ (by rw [c i h]; /-> i : ι;  h : i ∈ S  ⊢ ((f i).headI :: (f i).tail).headI ∈ ((f i).headI :: (f i).tail).head? -/ rfl)))
    --> x : α;  x✝ : x ∈ image (fun i => (f i).headI) S
    --> ⊢ ∑ i ∈ S with (f i).headI = x, (List.map p (f i)).prod ≤ p x
    replace c (i) (h : i ∈ {i ∈ S | (f i).headI = x}) : f i = x :: (f i).tail := (mem_filter.1 h).2 ▸ c i (mem_filter.1 h).1
    rw [sum_congr rfl fun i h => by rw [c i h, List.map_cons, List.prod_cons], ← mul_sum]
    --> ⊢ p x * ∑ i ∈ S with (f i).headI = x, (List.map p (f i).tail).prod ≤ p x
    refine mul_le_of_le_one_right (h0 x) (ih (h x) _ (fun a ha b hb e => i (mem_filter.1 ha).1 (mem_filter.1 hb).1 ?_) fun a ha => ?_)
    --> a : ι;  ha : a ∈ ↑({i ∈ S | (f i).headI = x});  b : ι;  hb : b ∈ ↑({i ∈ S | (f i).headI = x})
    --> e : (f a).tail = (f b).tail  ⊢ f a = f b
    · rw [c a ha, c b hb]; /-> ⊢ x :: (f a).tail = x :: (f b).tail -/ congr 1
    --> a : ι;  ha : a ∈ {i ∈ S | (f i).headI = x}
    --> ⊢ (f a).tail.length = n ∧ (∀ x_1 ∈ (f a).tail.head?, R x x_1) ∧ List.IsChain R (f a).tail
    · have := k a (mem_filter.1 ha).1
      --> this : (f a).length = n + 1 ∧ (∀ x ∈ (f a).head?, Q x) ∧ List.IsChain R (f a)
      rw [c a ha, List.isChain_cons] at this
      --> this : (x :: (f a).tail).length = n + 1 ∧ (∀ x_1 ∈ (x :: (f a).tail).head?, Q x_1) ∧ (∀ y ∈ (f a).tail.head?, R x y) ∧ List.IsChain R (f a).tail
      exact ⟨Nat.succ_injective this.1, this.2.2⟩

def Run (s t : St) (N : ℕ) (T : ℤ) (xs : List Ev) := xs.IsChain Nx ∧ (∀ y ∈ xs, y.2.1.Ok) ∧
  (∃ k, xs.head? = some (.A, s, k)) ∧ (∃ j, xs.getLast? = some (j, t, .A)) ∧ xs.length = N ∧ (xs.map Ev.tri).sum = T

theorem sub1_of {p : Ev → ℝ} (n : ∀ x, 0 ≤ p x) {j s} (h : p (j, s, .A) + (p (j, s, .M) + p (j, s, .S)) ≤ 1) :
    Sub1 p fun x => x.1 = j ∧ x.2.1 = s := fun S k => by
    --> ⊢ ∑ x ∈ S, p x ≤ 1
    classical
    refine (sum_le_sum_of_subset_of_nonneg (t := {(j, s, Mv.A), (j, s, Mv.M), (j, s, Mv.S)}) ?_ fun x _ _ => n x).trans ?_
    --> ⊢ S ⊆ {(j, s, Mv.A), (j, s, Mv.M), (j, s, Mv.S)}
    · rintro ⟨_, _, _ | _ | _⟩ m <;> simpa using k _ m
    --> ⊢ ∑ i ∈ {(j, s, Mv.A), (j, s, Mv.M), (j, s, Mv.S)}, p i ≤ 1
    rw [sum_insert (by simp), sum_pair (by simp)]
    --> ⊢ p (j, s, Mv.A) + (p (j, s, Mv.M) + p (j, s, Mv.S)) ≤ 1
    exact h

theorem sub1_nx {p : Ev → ℝ} (k : ∀ j s, Sub1 p fun x => x.1 = j ∧ x.2.1 = s) (x) : Sub1 p (Nx x) := fun S h => by
    --> ⊢ ∑ x ∈ S, p x ≤ 1
    rcases S.eq_empty_or_nonempty with rfl | ⟨y, m⟩
    --> h : ∀ x_1 ∈ ∅, Nx x x_1  ⊢ ∑ x ∈ ∅, p x ≤ 1
    · simp
    --> y : Ev;  m : y ∈ S
    exact k _ _ S fun z e => ⟨(h z e).2, (h z e).1.det (h y m).1⟩

end Up

end

section -- Up.Sweep



namespace Up
open List

def unmap (n : ℕ) (u : Pt) : Pt := (u.1 - u.2, u.2 - (n + 1) * (u.1 - u.2))
def vq (n : ℕ) (x : ℚ) := unmap n (x.den - x.num, x.num)
def vert (n : ℕ) : Pt := (-1, n + 1)

variable {n : ℕ} {G T : Gph}
local notation "θ " p:max => dt p (vert n)

theorem vq_sl {u v : Pt} (h : 0 < u.1 + u.2) (k : dt u v = 1) : vq n (sl u) = unmap n u := by
  have : IsCoprime u.2 (u.1 + u.2) := ⟨-v.1 - v.2, v.2, by rw [← k, dt]; /-> ⊢ (-v.1 - v.2) * u.2 + v.2 * (u.1 + u.2) = u.1 * v.2 - u.2 * v.1 -/ ring⟩
  rw [Int.isCoprime_iff_nat_coprime] at this
  --> this : u.2.natAbs.Coprime (u.1 + u.2).natAbs
  rw [vq, sl, Rat.num_div_eq_of_coprime h this, Rat.den_div_eq_of_coprime h this]; /-> ⊢ unmap n (u.1 + u.2 - u.2, u.2) = unmap n u -/ simp

theorem vq_fr (a) : vq n (lo a) = unmap n (fr a).1 ∧ vq n (hi a) = unmap n (fr a).2 ∧ vq n (md a) = unmap n ((fr a).1 + (fr a).2) := by
  have := fr_spec a
  --> this : 0 < (fr a).1.1 ∧ 0 ≤ (fr a).1.2 ∧ 0 ≤ (fr a).2.1 ∧ 0 < (fr a).2.2 ∧ dt (fr a).1 (fr a).2 = 1
  refine ⟨vq_sl (v := (fr a).2) ?_ ?_, vq_sl (v := -(fr a).1) ?_ ?_, vq_sl (v := (fr a).2) ?_ ?_⟩ <;> simp [dt] at * <;> grind

theorem vq_md (a) : vq n (md a) = vq n (lo a) + vq n (hi a) := by simp [vq_fr, unmap]; /-> ⊢ (fr a).1.1 + (fr a).2.1 - ((fr a).1.2 + (fr a).2.2) = (fr a).1.1 - (fr a).1.2 + ((fr a).2.1 - (fr a).2.2) ∧ (fr a).1.2 + (fr a).2.2 - (↑n + 1) * ((fr a).1.1 + (fr a).2.1 - ((fr a).1.2 + (fr a).2.2)) = (fr a).1.2 - (↑n + 1) * ((fr a).1.1 - (fr a).1.2) + ((fr a).2.2 - (↑n + 1) * ((fr a).2.1 - (fr a).2.2)) -/ grind

theorem vq_inj {x y} (h : vq n x = vq n y) : x = y := by simp [vq, unmap] at h; /-> h : ↑x.den - x.num - x.num = ↑y.den - y.num - y.num ∧ x.num - (↑n + 1) * (↑x.den - x.num - x.num) = y.num - (↑n + 1) * (↑y.den - y.num - y.num) -/ apply Rat.ext <;> grind

theorem vq_pos {p x} : θ p < θ (p + vq n x) ↔ 0 < x := by rw [← Rat.num_pos]; simp [vq, unmap, dt, vert, -Rat.num_pos]; /-> ⊢ p.1 * (↑n + 1) + p.2 < (p.1 + (↑x.den - x.num - x.num)) * (↑n + 1) - ((↑n + 1) * (↑x.den - x.num - x.num) - x.num + -p.2) ↔ 0 < x.num -/ grind

theorem lex {p q} (a : Box n p) (b : Box n q) : θ p < θ q ↔ p.1 < q.1 ∨ p.1 = q.1 ∧ p.2 < q.2 := by
  have {p q} (a : Box n p) (b : Box n q) (h : p.1 < q.1) : θ p < θ q := by simp only [dt, vert]; /-> ⊢ p.1 * (↑n + 1) - p.2 * -1 < q.1 * (↑n + 1) - q.2 * -1 -/ nlinarith [a.2.2.2, b.2.2.1]
  have h := this a b; have := this b a
  --> h : p.1 < q.1 → θ p < θ q;  this : q.1 < p.1 → θ q < θ p
  grind [dt, vert]

theorem frame_of {a b c u v} (ha : Box n a) (hb : Box n b) (hc : Box n c) (l : θ a < θ b) (l' : θ b < θ c)
    (e : Same (b - a) (c - b) u v) (h : dt u v = 1) : ∃ x, vq n (lo x) = u ∧ vq n (hi x) = v := by
  have : 0 ≤ u.1 ∧ 0 ≤ θ u ∧ 0 ≤ v.1 ∧ 0 ≤ θ v := by
    have := (lex ha hb).1 l; have := (lex hb hc).1 l'
    --> this✝ : a.1 < b.1 ∨ a.1 = b.1 ∧ a.2 < b.2;  this : b.1 < c.1 ∨ b.1 = c.1 ∧ b.2 < c.2
    rcases e with ⟨rfl, rfl⟩ | ⟨rfl, rfl⟩ <;> simp [dt] at * <;> grind
  obtain ⟨x, e⟩ := fr_surj (θ u + u.1) (θ u) (θ v + v.1) (θ v) (by omega) (by omega) (by omega) (by omega)
    (by rw [← h]; simp only [dt, vert]; /-> ⊢ (u.1 * (↑n + 1) - u.2 * -1 + u.1) * (v.1 * (↑n + 1) - v.2 * -1) - (u.1 * (↑n + 1) - u.2 * -1) * (v.1 * (↑n + 1) - v.2 * -1 + v.1) = u.1 * v.2 - u.2 * v.1 -/ ring)
  --> x : List Bool;  e : fr x = ((θ u + u.1, θ u), θ v + v.1, θ v)
  exact ⟨x, by simp [vq_fr, e, unmap, dt, vert]; /-> ⊢ (u.1, u.1 * (↑n + 1) + u.2 - (↑n + 1) * u.1) = u ∧ (v.1, v.1 * (↑n + 1) + v.2 - (↑n + 1) * v.1) = v -/ grind⟩

def east (n : ℕ) := replicate n true ++ [false]
def bd (n i : ℕ) := replicate (i - n) (md (east n)) ++ replicate (min i n) (md [])

theorem bd_succ (i) : bd n (i + 1) = md (if i < n then [] else east n) :: bd n i := by
  unfold bd; split
  --> h✝ : i < n
  --> ⊢ replicate (i + 1 - n) (md (east n)) ++ replicate (min (i + 1) n) (md []) = md [] :: (replicate (i - n) (md (east n)) ++ replicate (min i n) (md []))
  · simp [show i + 1 - n = 0 ∧ i - n = 0 ∧ min (i + 1) n = min i n + 1 by omega, replicate]
  --> h✝ : ¬i < n
  --> ⊢ replicate (i + 1 - n) (md (east n)) ++ replicate (min (i + 1) n) (md []) = md (east n) :: (replicate (i - n) (md (east n)) ++ replicate (min i n) (md []))
  · simp [show i + 1 - n = i - n + 1 ∧ min (i + 1) n = min i n by omega, replicate]

theorem vq_bd (i) : vq n (md (if i < n then [] else east n)) = if i < n then (0, 1) else (1, 0) := by
  have : fr (east n) = (((n : ℤ) + 1, ↑n), 1, 1) := by induction n <;> simp_all [east, fr, replicate]
  split <;> simp [vq_fr, this, fr, unmap]

theorem Fw.len {k v w} (h : Fw k v w) : v.length ≤ w.length + 2 ∧ w.length ≤ v.length + 2 := by
  induction h <;> simp <;> omega

theorem Rep.len_root {w a l} (h : Rep w a l) :
    w.length ≤ (Up.enc [] l).length + 2 * a.length ∧ (Up.enc [] l).length ≤ w.length + 2 * a.length := by
  induction a generalizing w with
  --> h : Rep w [] l
  --> ⊢ w.length ≤ (Up.enc [] l).length + 2 * [].length ∧ (Up.enc [] l).length ≤ w.length + 2 * [].length
  | nil => simp [h.enc]
  --> b : Bool
  --> ih : ∀ {w : List Sy}, Rep w a l → w.length ≤ (Up.enc [] l).length + 2 * a.length ∧ (Up.enc [] l).length ≤ w.length + 2 * a.length
  --> h : Rep w (b :: a) l
  --> ⊢ w.length ≤ (Up.enc [] l).length + 2 * (b :: a).length ∧ (Up.enc [] l).length ≤ w.length + 2 * (b :: a).length
  | cons b a ih => obtain ⟨v, r, f⟩ := h.goUp; have := ih r; have := f.len; simp; /-> v : List Sy;  r : Rep v a l;  f : Fw (Kd.mv b) v w;  this✝ : v.length ≤ (Up.enc [] l).length + 2 * a.length ∧ (Up.enc [] l).length ≤ v.length + 2 * a.length;  this : v.length ≤ w.length + 2 ∧ w.length ≤ v.length + 2  ⊢ w.length ≤ (Up.enc [] l).length + 2 * (a.length + 1) ∧ (Up.enc [] l).length ≤ w.length + 2 * (a.length + 1) -/ omega

theorem Feas.rep_len {l a} (f : Feas l (Up.hi a)) (i) : Feas (replicate i (md a) ++ l) (Up.hi a) ∧
    (enc [] (replicate i (md a) ++ l)).length ≤ (enc [] l).length + 4 * a.length + 2 * i + 4 := by
  have F (i : ℕ) : Feas (replicate i (md a) ++ l) (Up.hi (true :: a)) :=
    i.rec f fun _ h => ⟨md_pos a, true :: a, rfl, le_rfl, h.mono (lmh _).2.2.1.le⟩
  have : (enc (true :: a) (replicate i (md a) ++ l)).length ≤ (enc (true :: a) l).length + 2 * i := by
    induction i with
    --> ⊢ (enc (true :: a) (replicate 0 (md a) ++ l)).length ≤ (enc (true :: a) l).length + 2 * 0
    | zero => rfl
    --> ih : (enc (true :: a) (replicate i (md a) ++ l)).length ≤ (enc (true :: a) l).length + 2 * i
    --> ⊢ (enc (true :: a) (replicate (i + 1) (md a) ++ l)).length ≤ (enc (true :: a) l).length + 2 * (i + 1)
    | succ i ih => obtain ⟨_, _, r, f⟩ := (F (i + 1)).hi.del; have := f.len; rw [r.unique (F i).hi] at this; /-> w✝¹ : Sy;  w✝ : List Sy;  r : Rep w✝ (true :: a) ((replicate i (md a)).append l);  f : Fw (Kd.ins w✝¹) w✝ (enc (true :: a) (replicate (i + 1) (md a) ++ l));  this : (enc (true :: a) (replicate i (md a) ++ l)).length ≤ (enc (true :: a) (replicate (i + 1) (md a) ++ l)).length + 2 ∧ (enc (true :: a) (replicate (i + 1) (md a) ++ l)).length ≤ (enc (true :: a) (replicate i (md a) ++ l)).length + 2 -/ omega
  have a := (F i).hi.len_root; have b := (F 0).hi.len_root
  --> f : Feas l (Up.hi a✝);  F : ∀ (i : ℕ), Feas (replicate i (md a✝) ++ l) (Up.hi (true :: a✝))
  --> this : (enc (true :: a✝) (replicate i (md a✝) ++ l)).length ≤ (enc (true :: a✝) l).length + 2 * i
  --> a : (enc (true :: a✝) (replicate i (md a✝) ++ l)).length ≤ (enc [] (replicate i (md a✝) ++ l)).length + 2 * (true :: a✝).length ∧ (enc [] (replicate i (md a✝) ++ l)).length ≤ (enc (true :: a✝) (replicate i (md a✝) ++ l)).length + 2 * (true :: a✝).length
  --> b : (enc (true :: a✝) (replicate 0 (md a✝) ++ l)).length ≤ (enc [] (replicate 0 (md a✝) ++ l)).length + 2 * (true :: a✝).length ∧ (enc [] (replicate 0 (md a✝) ++ l)).length ≤ (enc (true :: a✝) (replicate 0 (md a✝) ++ l)).length + 2 * (true :: a✝).length
  --> ⊢ Feas (replicate i (md a✝) ++ l) (Up.hi a✝) ∧ (enc [] (replicate i (md a✝) ++ l)).length ≤ (enc [] l).length + 4 * a✝.length + 2 * i + 4
  exact ⟨F i, by simp at a b; /-> a : … ≤ … + 2 * (a✝.length + 1) ∧ … ≤ … + 2 * (a✝.length + 1);  b : (enc (true :: a✝) l).length ≤ (enc [] l).length + 2 * (a✝.length + 1) ∧ (enc [] l).length ≤ (enc (true :: a✝) l).length + 2 * (a✝.length + 1)  ⊢ (enc [] (replicate i (md a✝) ++ l)).length ≤ (enc [] l).length + 4 * a✝.length + 2 * i + 4 -/ omega⟩

def first (n : ℕ) : St := ⟨[], east n, bd n (2 * n - 1)⟩

theorem first_spec : (first n).Ok ∧ (first n).Hub ∧ (first n).v.length + (first n).w.length ≤ 12 * n + 299 := by
  have f : Feas [] (hi []) := by simp [Feas]
  have e : hi (east n) ≤ hi [] := (nest nil_suffix).2
  obtain ⟨g, a⟩ := f.rep_len (min (2 * n - 1) n)
  --> g : Feas (replicate (min (2 * n - 1) n) (md []) ++ []) (hi [])
  --> a : (enc [] (replicate (min (2 * n - 1) n) (md []) ++ [])).length ≤ (enc [] []).length + 4 * [].length + 2 * min (2 * n - 1) n + 4
  obtain ⟨g, b⟩ := (g.mono e).rep_len (2 * n - 1 - n)
  --> g : Feas (replicate (2 * n - 1 - n) (md (east n)) ++ (replicate (min (2 * n - 1) n) (md []) ++ [])) (hi (east n))
  --> b : (enc [] (replicate (2 * n - 1 - n) (md (east n)) ++ (replicate (min (2 * n - 1) n) (md []) ++ []))).length ≤ (enc [] (replicate (min (2 * n - 1) n) (md []) ++ [])).length + 4 * (east n).length + 2 * (2 * n - 1 - n) + 4
  simp only [append_nil, length_nil] at a b g
  --> a : (enc [] (replicate (min (2 * n - 1) n) (md []))).length ≤ (enc [] []).length + 4 * 0 + 2 * min (2 * n - 1) n + 4
  --> b : (enc [] (… ++ …)).length ≤ (enc [] (replicate (min (2 * n - 1) n) (md []))).length + 4 * (east n).length + 2 * (2 * n - 1 - n) + 4
  --> g : Feas (replicate (2 * n - 1 - n) (md (east n)) ++ replicate (min (2 * n - 1) n) (md [])) (hi (east n))
  replace f := f.mono e
  --> f : Feas [] (hi (east n))
  have m := lmh (east n)
  --> m : 0 ≤ lo (east n) ∧ lo (east n) < md (east n) ∧ md (east n) < hi (east n) ∧ hi (east n) ≤ 1
  refine ⟨⟨f.mono m.2.2.1.le, g.mono m.2.2.1.le⟩, ?_, ?_⟩ <;> simp only [St.Hub, St.v, St.w, first, bd]
  --> ⊢ hub (top (enc (east n) [])) (top (enc (east n) (replicate (2 * n - 1 - n) (md (east n)) ++ replicate (min (2 * n - 1) n) (md []))))
  · have := f.hi.cap f; have := g.hi.cap g; grind only
  --> ⊢ (enc (east n) []).length + (enc (east n) (replicate (2 * n - 1 - n) (md (east n)) ++ replicate (min (2 * n - 1) n) (md []))).length ≤ 12 * n + 299
  · have := f.hi.len_root; have := g.hi.len_root
    --> this✝ : (enc (east n) []).length ≤ (enc [] []).length + 2 * (east n).length ∧ (enc [] []).length ≤ (enc (east n) []).length + 2 * (east n).length
    have : (east n).length = n + 1 := by simp [east]
    have : (enc [] []).length = 100 := by rw [Rep.base.enc]; /-> ⊢ base.length = 100 -/ rfl
    omega

def room (n : ℕ) (p q : Pt) := (q.1 - p.1) * (2 * n - p.2 - q.2)

inductive Lf (n : ℕ) (T : Gph) : Pt → List ℚ → ℤ → Gph → Prop
  | nil : Lf n T 0 [] 0 ⊥
  | cons {o p l k P u} : Lf n T o l k P → p = o + vq n u → T o p → 0 < u → Done n (vert n) T o p →
    Lf n T p (u :: l) (room n o p + k) (Ab (vert n) 1 o p ⊔ P)

inductive Rt (n : ℕ) (T : Gph) : Pt → List ℚ → ℤ → Gph → Prop
  | nil : Rt n T (n, n) [] 0 ⊥
  | cons {p q r k P u} : Rt n T q r k P → q = p + vq n u → T p q → 0 < u → Rt n T p (u :: r) (room n p q + k) (Ab (vert n) 0 p q ⊔ P)

theorem room_nonneg (g : Gr n T) {p u} (e : T p (p + vq n u)) (h : 0 < u) : 0 ≤ room n p (p + vq n u) := by
  have a := g.box e; have b := g.box' e
  --> a : Box n p;  b : Box n (p + vq n u)
  have := (lex a b).1 (vq_pos.2 h)
  --> this : p.1 < (p + vq n u).1 ∨ p.1 = (p + vq n u).1 ∧ p.2 < (p + vq n u).2
  unfold Box at *; /-> a : 0 ≤ p.1 ∧ p.1 ≤ ↑n ∧ 0 ≤ p.2 ∧ p.2 ≤ ↑n;  b : 0 ≤ (p + vq n u).1 ∧ (p + vq n u).1 ≤ ↑n ∧ 0 ≤ (p + vq n u).2 ∧ (p + vq n u).2 ≤ ↑n -/ apply mul_nonneg <;> omega

theorem Lf.nonneg (g : Gr n T) {p l k P} (h : Lf n T p l k P) : 0 ≤ k ∧ ∀ u ∈ l, 0 < u := by
  induction h with
  --> ⊢ 0 ≤ 0 ∧ ∀ u ∈ [], 0 < u
  | nil => simp
  --> u✝ : ℚ;  a✝¹ : Lf n T o✝ l✝ k✝ P✝;  v : p✝ = o✝ + vq n u✝;  t : T o✝ p✝;  u : 0 < u✝
  --> a✝ : Done n (vert n) T o✝ p✝;  ih : 0 ≤ k✝ ∧ ∀ u ∈ l✝, 0 < u
  --> ⊢ 0 ≤ room n o✝ p✝ + k✝ ∧ ∀ u ∈ u✝ :: l✝, 0 < u
  | cons _ v t u _ ih => subst v; /-> t : T o✝ (o✝ + vq n u✝);  a✝ : Done n (vert n) T o✝ (o✝ + vq n u✝)  ⊢ 0 ≤ room n o✝ (o✝ + vq n u✝) + k✝ ∧ ∀ u ∈ u✝ :: l✝, 0 < u -/ exact ⟨add_nonneg (room_nonneg g t u) ih.1, forall_mem_cons.2 ⟨u, ih.2⟩⟩

theorem Rt.nonneg (g : Gr n T) {p l k P} (h : Rt n T p l k P) : 0 ≤ k := by
  induction h with
  --> ⊢ 0 ≤ 0
  | nil => simp
  --> u✝ : ℚ;  a✝ : Rt n T q✝ r✝ k✝ P✝;  v : q✝ = p✝ + vq n u✝;  t : T p✝ q✝;  u : 0 < u✝;  ih : 0 ≤ k✝
  --> ⊢ 0 ≤ room n p✝ q✝ + k✝
  | cons _ v t u ih => subst v; /-> a✝ : Rt n T (p✝ + vq n u✝) r✝ k✝ P✝;  t : T p✝ (p✝ + vq n u✝)  ⊢ 0 ≤ room n p✝ (p✝ + vq n u✝) + k✝ -/ exact add_nonneg (room_nonneg g t u) ih

theorem Lf.last (g : Gr n T) {p l k P} (h : Lf n T p l k P) (e : p.1 = 0 ∨ p.2 = n) :
    p.1 + p.2 = l.length ∧ l = bd n l.length ∧ k = 0 ∧ ∀ r s, T r s → ¬P r s := by
  induction h with
  --> e : 0.1 = 0 ∨ 0.2 = ↑n
  --> ⊢ 0.1 + 0.2 = ↑[].length ∧ [] = bd n [].length ∧ 0 = 0 ∧ ∀ (r s : Pt), T r s → ¬⊥ r s
  | nil => simp [bd]
  | @cons o p l k P u _ v t h d ih =>
    --> o : Pt;  u : ℚ;  a✝ : Lf n T o l k P;  v : p = o + vq n u;  t : T o p;  h : 0 < u
    --> d : Done n (vert n) T o p
    --> ih : o.1 = 0 ∨ o.2 = ↑n → o.1 + o.2 = ↑l.length ∧ l = bd n l.length ∧ k = 0 ∧ ∀ (r s : Pt), T r s → ¬P r s
    --> ⊢ p.1 + p.2 = ↑(u :: l).length ∧ u :: l = bd n (u :: l).length ∧ room n o p + k = 0 ∧ ∀ (r s : Pt), T r s → ¬(Ab (vert n) 1 o p ⊔ P) r s
    have a := g.box t; have b := g.box' t
    --> a : Box n o;  b : Box n p
    have lt := (lex a b).1 (v ▸ vq_pos.2 h)
    --> lt : o.1 < p.1 ∨ o.1 = p.1 ∧ o.2 < p.2
    have : o.1 = p.1 ∧ p.1 = 0 ∨ o.2 = p.2 ∧ p.2 = n := by
      by_contra w
      --> w : ¬(o.1 = p.1 ∧ p.1 = 0 ∨ o.2 = p.2 ∧ p.2 = ↑n)  ⊢ False
      obtain ⟨w1, w2, w3, w4⟩ : p.2 = n ∧ o.2 < p.2 ∧ 0 < p.1 ∧ o.1 ≤ p.1 := by unfold Box at *; /-> a : 0 ≤ o.1 ∧ o.1 ≤ ↑n ∧ 0 ≤ o.2 ∧ o.2 ≤ ↑n;  b : 0 ≤ p.1 ∧ p.1 ≤ ↑n ∧ 0 ≤ p.2 ∧ p.2 ≤ ↑n -/ omega
      obtain ⟨c, c1, c2, c3⟩ := d (p.1 - 1, p.2) (by simp only [Box] at *; omega) (by simp only [ar]; /-> ⊢ 0 < (p.1 - o.1) * (p.2 - o.2) - (p.2 - o.2) * (p.1 - 1 - o.1) -/ linarith)
      --> c : Pt;  c1 : ar o p c = 1;  c2 : T o c;  c3 : θ p < θ c
      rw [lex b (g.box' c2)] at c3
      --> c3 : p.1 < c.1 ∨ p.1 = c.1 ∧ p.2 < c.2
      unfold ar at c1
      --> c1 : (p.1 - o.1) * (c.2 - o.2) - (p.2 - o.2) * (c.1 - o.1) = 1
      nlinarith [(g.box' c2).2.2.2, show p.1 ≤ c.1 by omega]
    have s : o.1 = 0 ∧ p = o + (0, 1) ∨ o.2 = n ∧ p = o + (1, 0) := by
      obtain ⟨z, k⟩ := g.prim t
      --> a✝ : Lf n T o l k✝ P
      --> ih : o.1 = 0 ∨ o.2 = ↑n → o.1 + o.2 = ↑l.length ∧ l = bd n l.length ∧ k✝ = 0 ∧ ∀ (r s : Pt), T r s → ¬P r s
      --> z : Pt;  k : ar o p z = 1
      refine this.imp ?_ ?_ <;> rintro ⟨x, y⟩ <;> simp [ar, x, ← mul_neg] at k <;> have := unit_of k <;> simp [Prod.ext_iff] <;> omega
    obtain ⟨i1, i2, rfl, i3⟩ := ih (by omega)
    --> i1 : o.1 + o.2 = ↑l.length;  i2 : l = bd n l.length;  i3 : ∀ (r s : Pt), T r s → ¬P r s
    --> a✝ : Lf n T o l 0 P
    --> ih : o.1 = 0 ∨ o.2 = ↑n → o.1 + o.2 = ↑l.length ∧ l = bd n l.length ∧ 0 = 0 ∧ ∀ (r s : Pt), T r s → ¬P r s
    --> ⊢ p.1 + p.2 = ↑(u :: l).length ∧ u :: l = bd n (u :: l).length ∧ room n o p + 0 = 0 ∧ …
    rw [length_cons, bd_succ, ← i2]
    --> ⊢ p.1 + p.2 = ↑(l.length + 1) ∧ u :: l = md (if l.length < n then [] else east n) :: l ∧ …
    clear ih this d lt i2
    refine ⟨?_, congrArg (· :: l) (vq_inj (n := n) ?_), ?_, fun r s t => not_or.2 ⟨?_, i3 r s t⟩⟩
    on_goal 2 => rw [vq_bd, ← add_right_inj o, ← v]
    on_goal 4 => have := g.box t; have := g.box' t
    --> ⊢ p.1 + p.2 = ↑(l.length + 1)
    all_goals clear v i3; rcases ‹o.1 = 0 ∧ _ ∨ _› with ⟨x, rfl⟩ | ⟨x, rfl⟩ <;> simp [Box, room, Ab, ar] at * <;> omega

theorem Rt.first (g : Full n (vert n) G T) (i : ℕ) {p} (b : Box n p) (e : (p.1 = n ∨ p.2 = 0) ∧ p.1 + p.2 + i = 2 * n) :
    ∃ P, Rt n T p (bd n i) (2 * n * (n - p.1)) P ∧ ∀ r s, T r s → 2 * θ p < θ r + θ s → P r s := by
  induction i generalizing p with
  | zero =>
    --> e : (p.1 = ↑n ∨ p.2 = 0) ∧ p.1 + p.2 + ↑0 = 2 * ↑n
    --> ⊢ ∃ P, Rt n T p (bd n 0) (2 * ↑n * (↑n - p.1)) P ∧ ∀ (r s : Pt), T r s → 2 * θ p < θ r + θ s → P r s
    obtain rfl : p = (↑n, ↑n) := by grind [Box]
    --> ⊢ ∃ P, Rt n T (↑n, ↑n) (bd n 0) (2 * ↑n * (↑n - (↑n, ↑n).1)) P ∧ ∀ (r s : Pt), T r s → 2 * θ (↑n, ↑n) < θ r + θ s → P r s
    refine ⟨⊥, by simpa [bd] using .nil, fun r s t => ?_⟩
    --> r s : Pt;  t : T r s  ⊢ 2 * θ (↑n, ↑n) < θ r + θ s → ⊥ r s
    have x := g.box t; have y := g.box' t; have := lex b x; have := lex b y
    --> x : Box n r;  y : Box n s
    --> this✝ : θ (↑n, ↑n) < θ r ↔ (↑n, ↑n).1 < r.1 ∨ (↑n, ↑n).1 = r.1 ∧ (↑n, ↑n).2 < r.2
    --> this : θ (↑n, ↑n) < θ s ↔ (↑n, ↑n).1 < s.1 ∨ (↑n, ↑n).1 = s.1 ∧ (↑n, ↑n).2 < s.2
    simp only [Box] at *; /-> b : 0 ≤ ↑n ∧ ↑n ≤ ↑n ∧ 0 ≤ ↑n ∧ ↑n ≤ ↑n;  x : 0 ≤ r.1 ∧ r.1 ≤ ↑n ∧ 0 ≤ r.2 ∧ r.2 ≤ ↑n;  y : 0 ≤ s.1 ∧ s.1 ≤ ↑n ∧ 0 ≤ s.2 ∧ s.2 ≤ ↑n;  this✝ : θ (↑n, ↑n) < θ r ↔ ↑n < r.1 ∨ ↑n = r.1 ∧ ↑n < r.2;  this : θ (↑n, ↑n) < θ s ↔ ↑n < s.1 ∨ ↑n = s.1 ∧ ↑n < s.2;  e : (True ∨ ↑n = 0) ∧ ↑n + ↑n + ↑0 = 2 * ↑n -/ omega
  | succ i ih =>
    --> ih : ∀ {p : Pt}, Box n p → (p.1 = ↑n ∨ p.2 = 0) ∧ p.1 + p.2 + ↑i = 2 * ↑n → ∃ P, Rt n T p (bd n i) (2 * ↑n * (↑n - p.1)) P ∧ ∀ (r s : Pt), T r s → 2 * θ p < θ r + θ s → P r s
    --> e : (p.1 = ↑n ∨ p.2 = 0) ∧ p.1 + p.2 + ↑(i + 1) = 2 * ↑n
    --> ⊢ ∃ P, Rt n T p (bd n (i + 1)) (2 * ↑n * (↑n - p.1)) P ∧ ∀ (r s : Pt), T r s → 2 * θ p < θ r + θ s → P r s
    obtain ⟨q, v⟩ := exists_eq (a' := p + vq n (md (if i < n then [] else east n)))
    --> q : Pt;  v : q = p + vq n (md (if i < n then [] else east n))
    have s : Box n q ∧ (p.1 = n ∧ q = p + (0, 1) ∨ p.2 = 0 ∧ q = p + (1, 0)) := by
      rw [v, vq_bd]; /-> ⊢ Box n (p + if i < n then (0, 1) else (1, 0)) ∧ (p.1 = ↑n ∧ (p + if i < n then (0, 1) else (1, 0)) = p + (0, 1) ∨ p.2 = 0 ∧ (p + if i < n then (0, 1) else (1, 0)) = p + (1, 0)) -/ split <;> simp [Box] at b ⊢ <;> omega
    obtain ⟨c, s⟩ := s
    --> c : Box n q;  s : p.1 = ↑n ∧ q = p + (0, 1) ∨ p.2 = 0 ∧ q = p + (1, 0)
    obtain ⟨e1, e2, e3⟩ : ((q.1 = n ∨ q.2 = 0) ∧ q.1 + q.2 + i = 2 * n) ∧ (∀ z, Box n z → 0 ≤ ar p q z) ∧
        2 * n * (n - p.1) = room n p q + 2 * n * (n - q.1) := by
      clear v ih; rcases s with ⟨x, rfl⟩ | ⟨x, rfl⟩ <;> simp [Box, room, ar] <;> grind only
    obtain ⟨P, r, h⟩ := ih c e1
    --> P : Gph;  r : Rt n T q (bd n i) (2 * ↑n * (↑n - q.1)) P
    --> h : ∀ (r s : Pt), T r s → 2 * θ q < θ r + θ s → P r s
    rw [e3, bd_succ]
    --> ⊢ ∃ P, Rt n T p (md (if i < n then [] else east n) :: bd n i) (room n p q + 2 * ↑n * (↑n - q.1)) P ∧ …
    refine ⟨_, r.cons v (g.ex 0 0 b c ?_ fun r s t k => (k.1.not_ge (e2 r (g.box t))).elim) (md_pos _), fun r s t k =>
      (le_or_gt _ _).imp (⟨k, ·, add_nonneg (e2 r (g.box t)) (e2 s (g.box' t))⟩) (h r s t)⟩
    --> ⊢ Prim p q
    use p + (-1, 1); /-> ⊢ ar p q (p + (-1, 1)) = 1 -/ rcases s with ⟨-, x⟩ | ⟨-, x⟩ <;> simp [ar, x]

def after (n : ℕ) (p : Pt) (s : St) : Mv → Pt | .A => p + vq n (md s.a) | .M => p - vq n s.l.headI | .S => p

open Classical in
noncomputable def fam (n : ℕ) (p : Pt) : List Ev → Finset Gph
  | [] => {⊥}
  | x :: xs =>
    let q := p + vq n (md x.2.1.a)
    let F := fam n (after n p x.2.1 x.2.2) xs
    F.image (Same p q ⊔ ·) ∪ if x.1 = .S ∧ x.2.2 = .S then ∅ else F

theorem fam_le (p xs) : (fam n p xs).card ≤ (xs.map Ev.wt).prod := by
  classical
  induction xs generalizing p with
  --> ⊢ (fam n p []).card ≤ (map Ev.wt []).prod
  | nil => simp [fam]
  | cons x xs ih =>
    --> x : Ev;  ih : ∀ (p : Pt), (fam n p xs).card ≤ (map Ev.wt xs).prod
    --> ⊢ (fam n p (x :: xs)).card ≤ (map Ev.wt (x :: xs)).prod
    simp only [fam, map_cons, prod_cons, Ev.wt]
    --> ⊢ (Finset.image (fun x_1 => Same p (p + vq n (md x.2.1.a)) ⊔ x_1) (fam n (after n p x.2.1 x.2.2) xs) ∪ if x.1 = Mv.S ∧ x.2.2 = Mv.S then ∅ else fam n (after n p x.2.1 x.2.2) xs).card ≤ (if x.1 = Mv.S ∧ x.2.2 = Mv.S then 1 else 2) * (map Ev.wt xs).prod
    grw [Finset.card_union_le, Finset.card_image_le, ih]
    --> ⊢ (map Ev.wt xs).prod + (if x.1 = Mv.S ∧ x.2.2 = Mv.S then ∅ else fam n (after n p x.2.1 x.2.2) xs).card ≤ …
    split <;> simp [two_mul, ih]

def Ends (n : ℕ) (G : Gph) (j : Mv) (s : St) (p : Pt) (Φ : ℤ) (P : Gph) := ∃ k xs, IsChain Nx ((j, s, k) :: xs) ∧
  (∀ y ∈ (j, s, k) :: xs, y.2.1.Ok) ∧ (∃ i, ((j, s, k) :: xs).getLast? = some (i, (first n).mir, .A)) ∧
  2 * xs.length + 1 = 3 * Φ + 2 * n + s.r.length - s.l.length ∧ isS k + (xs.map Ev.tri).sum = Φ ∧
  ∃ H ∈ fam n p ((j, s, k) :: xs), H ≤ G ∧ ∀ x y, G x y → P x y → H x y

theorem fam_cons (g : Gr n G) {j s k xs p q} {P Q : Gph} (e : q = p + vq n (md s.a))
    (h : ∃ H ∈ fam n (after n p s k) xs, H ≤ G ∧ ∀ x y, G x y → Q x y → H x y)
    (f : j = .S ∧ k = .S → G p q) (c : ∀ x y, G x y → P x y → Same p q x y ∨ Q x y) :
    ∃ H ∈ fam n p ((j, s, k) :: xs), H ≤ G ∧ ∀ x y, G x y → P x y → H x y := by
  obtain ⟨H, m, a, b⟩ := h
  --> H : Gph;  m : H ∈ fam n (after n p s k) xs;  a : H ≤ G;  b : ∀ (x y : Pt), G x y → Q x y → H x y
  have := @g.symm
  --> this : ∀ {p q : Pt}, G p q → G q p
  by_cases w : G p q
  --> w : G p q
  · exact ⟨Same p q ⊔ H, by simp [fam, ← e]; exact .inl ⟨H, m, rfl⟩, sup_le (fun _ _ _ => by grind only) a, by simp only [Pi.sup_apply, sup_Prop_eq]; /-> ⊢ ∀ (x y : Pt), G x y → P x y → Same p q x y ∨ H x y -/ grind only⟩
  --> w : ¬G p q
  · exact ⟨H, by simp [fam, ← e, mt f w, m], a, by grind only⟩

theorem Ends.step (g : Gr n G) {j k s t p q Φ Ψ P Q} (h : Ends n G k.rev t (after n p s k) Ψ Q) (st : Step k s t)
    (e : q = p + vq n (md s.a)) (o : Feas s.r (md s.a)) (z : ∀ u ∈ s.l, 0 < u) (d : Φ = Ψ + isS k + isS k.rev)
    (f : j = .S ∧ k = .S → G p q) (c : ∀ x y, G x y → P x y → Same p q x y ∨ Q x y) : Ends n G j s p Φ P := by
  obtain ⟨i, xs, h1, h2, h3, h4, h5, h6⟩ := h
  --> i : Mv;  xs : List Ev;  h1 : List.IsChain Nx ((k.rev, t, i) :: xs)
  --> h2 : ∀ y ∈ (k.rev, t, i) :: xs, y.2.1.Ok
  --> h3 : ∃ i_1, ((k.rev, t, i) :: xs).getLast? = some (i_1, (first n).mir, Mv.A)
  --> h4 : 2 * ↑xs.length + 1 = 3 * Ψ + 2 * ↑n + ↑t.r.length - ↑t.l.length
  --> h5 : isS i + (map Ev.tri xs).sum = Ψ
  --> h6 : ∃ H ∈ fam n (after n p s k) ((k.rev, t, i) :: xs), H ≤ G ∧ ∀ (x y : Pt), G x y → Q x y → H x y
  refine ⟨k, _, h1.cons_cons ⟨st, rfl⟩, forall_mem_cons.2 ⟨⟨?_, o⟩, h2⟩, h3, ?_, by simp [Ev.tri]; omega, fam_cons g e h6 f c⟩
  --> ⊢ Feas (j, s, k).2.1.l (md (j, s, k).2.1.a)
  · have := (h2 _ (.head _)).1
    --> this : Feas (k.rev, t, i).2.1.l (md (k.rev, t, i).2.1.a)
    clear e
    cases st with
    --> l✝ : List ℚ;  a✝ b✝ : List Bool;  r✝ : List ℚ;  d : Φ = Ψ + isS Mv.A + isS Mv.A.rev
    --> f : j = Mv.S ∧ Mv.A = Mv.S → G p q
    --> o : Feas { l := l✝, a := a✝, r := md b✝ :: r✝ }.r (md { l := l✝, a := a✝, r := md b✝ :: r✝ }.a)
    --> z : ∀ u ∈ { l := l✝, a := a✝, r := md b✝ :: r✝ }.l, 0 < u
    --> h4 : 2 * ↑xs.length + 1 = 3 * Ψ + 2 * ↑n + ↑{ l := md a✝ :: l✝, a := b✝, r := r✝ }.r.length - ↑{ l := md a✝ :: l✝, a := b✝, r := r✝ }.l.length
    --> h1 : List.IsChain Nx ((Mv.A.rev, { l := md a✝ :: l✝, a := b✝, r := r✝ }, i) :: xs)
    --> h2 : ∀ y ∈ (Mv.A.rev, { l := md a✝ :: l✝, a := b✝, r := r✝ }, i) :: xs, y.2.1.Ok
    --> h3 : ∃ i_1, ((Mv.A.rev, { l := md a✝ :: l✝, a := b✝, r := r✝ }, i) :: xs).getLast? = some (i_1, (first n).mir, Mv.A)
    --> this : Feas (Mv.A.rev, { l := md a✝ :: l✝, a := b✝, r := r✝ }, i).2.1.l (md (Mv.A.rev, { l := md a✝ :: l✝, a := b✝, r := r✝ }, i).2.1.a)
    --> h6 : ∃ H ∈ fam n (after n p { l := l✝, a := a✝, r := md b✝ :: r✝ } Mv.A) ((Mv.A.rev, { l := md a✝ :: l✝, a := b✝, r := r✝ }, i) :: xs), …
    --> ⊢ Feas (j, { l := l✝, a := a✝, r := md b✝ :: r✝ }, Mv.A).2.1.l (md (j, { l := l✝, a := a✝, r := md b✝ :: r✝ }, Mv.A).2.1.a)
    | A => exact this.tail
    --> l✝ : List ℚ;  a✝ b✝ : List Bool;  r✝ : List ℚ;  e : hi a✝ = md b✝
    --> d : Φ = Ψ + isS Mv.S + isS Mv.S.rev;  f : j = Mv.S ∧ Mv.S = Mv.S → G p q
    --> o : Feas { l := l✝, a := a✝, r := r✝ }.r (md { l := l✝, a := a✝, r := r✝ }.a)
    --> z : ∀ u ∈ { l := l✝, a := a✝, r := r✝ }.l, 0 < u
    --> h4 : 2 * ↑xs.length + 1 = 3 * Ψ + 2 * ↑n + ↑{ l := l✝, a := b✝, r := lo a✝ :: r✝ }.r.length - ↑{ l := l✝, a := b✝, r := lo a✝ :: r✝ }.l.length
    --> h1 : List.IsChain Nx ((Mv.S.rev, { l := l✝, a := b✝, r := lo a✝ :: r✝ }, i) :: xs)
    --> h2 : ∀ y ∈ (Mv.S.rev, { l := l✝, a := b✝, r := lo a✝ :: r✝ }, i) :: xs, y.2.1.Ok
    --> h3 : ∃ i_1, ((Mv.S.rev, { l := l✝, a := b✝, r := lo a✝ :: r✝ }, i) :: xs).getLast? = some (i_1, (first n).mir, Mv.A)
    --> this : Feas (Mv.S.rev, { l := l✝, a := b✝, r := lo a✝ :: r✝ }, i).2.1.l (md (Mv.S.rev, { l := l✝, a := b✝, r := lo a✝ :: r✝ }, i).2.1.a)
    --> h6 : ∃ H ∈ fam n (after n p { l := l✝, a := a✝, r := r✝ } Mv.S) ((Mv.S.rev, { l := l✝, a := b✝, r := lo a✝ :: r✝ }, i) :: xs), …
    --> ⊢ Feas (j, { l := l✝, a := a✝, r := r✝ }, Mv.S).2.1.l (md (j, { l := l✝, a := a✝, r := r✝ }, Mv.S).2.1.a)
    | S e => exact this.mono (e ▸ (lmh _).2.2.1.le)
    --> l✝ : List ℚ;  a✝ b✝ : List Bool;  r✝ : List ℚ;  e : hi a✝ = md b✝
    --> d : Φ = Ψ + isS Mv.M + isS Mv.M.rev;  f : j = Mv.S ∧ Mv.M = Mv.S → G p q
    --> o : Feas { l := lo a✝ :: l✝, a := b✝, r := r✝ }.r (md { l := lo a✝ :: l✝, a := b✝, r := r✝ }.a)
    --> z : ∀ u ∈ { l := lo a✝ :: l✝, a := b✝, r := r✝ }.l, 0 < u
    --> h4 : 2 * ↑xs.length + 1 = 3 * Ψ + 2 * ↑n + ↑{ l := l✝, a := a✝, r := r✝ }.r.length - ↑{ l := l✝, a := a✝, r := r✝ }.l.length
    --> h1 : List.IsChain Nx ((Mv.M.rev, { l := l✝, a := a✝, r := r✝ }, i) :: xs)
    --> h2 : ∀ y ∈ (Mv.M.rev, { l := l✝, a := a✝, r := r✝ }, i) :: xs, y.2.1.Ok
    --> h3 : ∃ i_1, ((Mv.M.rev, { l := l✝, a := a✝, r := r✝ }, i) :: xs).getLast? = some (i_1, (first n).mir, Mv.A)
    --> this : Feas (Mv.M.rev, { l := l✝, a := a✝, r := r✝ }, i).2.1.l (md (Mv.M.rev, { l := l✝, a := a✝, r := r✝ }, i).2.1.a)
    --> h6 : ∃ H ∈ fam n (after n p { l := lo a✝ :: l✝, a := b✝, r := r✝ } Mv.M) ((Mv.M.rev, { l := l✝, a := a✝, r := r✝ }, i) :: xs), …
    --> ⊢ Feas (j, { l := lo a✝ :: l✝, a := b✝, r := r✝ }, Mv.M).2.1.l (md (j, { l := lo a✝ :: l✝, a := b✝, r := r✝ }, Mv.M).2.1.a)
    | M e => exact ⟨z _ (.head _), _, rfl, e.ge, this⟩
  --> ⊢ 2 * ↑((k.rev, t, i) :: xs).length + 1 = 3 * Φ + 2 * ↑n + ↑s.r.length - ↑s.l.length
  · cases st <;> simp [isS, Mv.rev] at d h4 ⊢ <;> omega

theorem sweep (g0 : Gr n G) (g : Full n (vert n) G T) (N : ℕ) {j p l a r α β P Q} (L : Lf n T p l α P) (R : Rt n T p (md a :: r) β Q)
    (f : Feas r (md a)) (hj : j = .S → T p (p + vq n (lo a)) ∧ T (p + vq n (lo a)) (p + vq n (md a)))
    (hN : 2 * (α + β) + r.length < N) : Ends n G j ⟨l, a, r⟩ p (α + β) (P ⊔ Q) := by
  induction N generalizing j p l a r α β P Q with
  --> hN : 2 * (α + β) + ↑r.length < ↑0
  | zero => have := (L.nonneg g.1).1; have := R.nonneg g.1; /-> this✝ : 0 ≤ α;  this : 0 ≤ β -/ omega
  | succ N ih =>
  --> ih : ∀ {j : Mv} {p : Pt} {l : List ℚ} {a : List Bool} {r : List ℚ} {α β : ℤ} {P Q : Gph}, Lf n T p l α P → Rt n T p (md a :: r) β Q → Feas r (md a) → (j = Mv.S → T p (p + vq n (lo a)) ∧ T (p + vq n (lo a)) (p + vq n (md a))) → 2 * (α + β) + ↑r.length < ↑N → Ends n G j { l := l, a := a, r := r } p (α + β) (P ⊔ Q)
  --> hN : 2 * (α + β) + ↑r.length < ↑(N + 1)
  cases R with | @cons _ q _ β Q _ R v e a0
  --> q : Pt;  e : T p q;  a0 : 0 < md a;  v : q = p + vq n (md a);  R : Rt n T q r β Q
  --> hN : 2 * (α + (room n p q + β)) + ↑r.length < ↑(N + 1)
  --> ⊢ Ends n G j { l := l, a := a, r := r } p (α + (room n p q + β)) (P ⊔ (Ab (vert n) 0 p q ⊔ Q))
  rw [← v] at hj
  --> hj : j = Mv.S → T p (p + vq n (lo a)) ∧ T (p + vq n (lo a)) q
  have lt : θ p < θ q := v ▸ vq_pos.2 a0
  have bp := g.box e; have bq := g.box' e
  --> bp : Box n p;  bq : Box n q
  have cur (x y : Pt) (k : G x y) (h : (P ⊔ (Ab (vert n) 0 p q ⊔ Q)) x y) : Same p q x y ∨ P x y ∨ Ab (vert n) 1 p q x y ∨ Q x y := by
    have k := g.le _ _ k
    --> k : T x y
    have := g.nc e k; have := g.nc e (g.symm k); have := fun h => Ab.strict (t := vert n) h (g.prim e) (g.prim k)
    --> this✝¹ : ¬Cross p q x y;  this✝ : ¬Cross p q y x
    --> this : Ab (vert n) 0 p q x y → Same p q x y ∨ Ab (vert n) 1 p q x y ∨ Cross p q x y ∨ Cross p q y x
    clear ih; simp only [Pi.sup_apply, sup_Prop_eq] at h; /-> h : P x y ∨ Ab (vert n) 0 p q x y ∨ Q x y -/ grind only
  have step {k l' a' r' α' β' P' Q' p'} (st : Step k ⟨l, a, r⟩ ⟨l', a', r'⟩) (L' : Lf n T p' l' α' P')
      (hp : after n p ⟨l, a, r⟩ k = p') (R' : Rt n T p' (md a' :: r') β' Q') (f' : Feas r' (md a')) (d : α + (room n p q + β) = α' + β' + isS k + isS k.rev) (u w)
      (c : ∀ x y, P x y ∨ Ab (vert n) 1 p q x y ∨ Q x y → P' x y ∨ Q' x y) :=
    Ends.step (j := j) g0 (hp.symm.subst (motive := (Ends n G k.rev _ · _ _)) (ih L' R' f' u (by cases st <;> simp [isS, Mv.rev] at d hN ⊢ <;> omega))) st v f (L.nonneg g.1).2 d w
      fun x y k h => (cur x y k h).imp_right (c x y)
  clear ih
  by_cases d : Done n (vert n) T p q
  --> d : Done n (vert n) T p q
  · have L := L.cons v e a0 d
    --> L : Lf n T q (md a :: l) (room n p q + α) (Ab (vert n) 1 p q ⊔ P)
    obtain _ | ⟨u, r⟩ := r
    --> f : Feas [] (md a);  R : Rt n T q [] β Q;  hN : 2 * (α + (room n p q + β)) + ↑[].length < ↑(N + 1)
    --> ⊢ Ends n G j { l := l, a := a, r := [] } p (α + (room n p q + β)) (P ⊔ (Ab (vert n) 0 p q ⊔ Q))
    · cases R; clear step
      --> hj : j = Mv.S → T p (p + vq n (lo a)) ∧ T (p + vq n (lo a)) (↑n, ↑n);  e : T p (↑n, ↑n)
      --> v : (↑n, ↑n) = p + vq n (md a);  lt : θ p < θ (↑n, ↑n);  bq : Box n (↑n, ↑n)
      --> d : Done n (vert n) T p (↑n, ↑n)
      --> L : Lf n T (↑n, ↑n) (md a :: l) (room n p (↑n, ↑n) + α) (Ab (vert n) 1 p (↑n, ↑n) ⊔ P)
      --> hN : 2 * (α + (room n p (↑n, ↑n) + 0)) + ↑[].length < ↑(N + 1)
      --> cur : ∀ (x y : Pt), G x y → (P ⊔ (Ab (vert n) 0 p (↑n, ↑n) ⊔ ⊥)) x y → Same p (↑n, ↑n) x y ∨ P x y ∨ Ab (vert n) 1 p (↑n, ↑n) x y ∨ ⊥ x y
      --> ⊢ Ends n G j { l := l, a := a, r := [] } p (α + (room n p (↑n, ↑n) + 0)) (P ⊔ (Ab (vert n) 0 p (↑n, ↑n) ⊔ ⊥))
      obtain ⟨i1, i2, i3, i4⟩ := L.last g.1 (.inr rfl)
      --> i1 : (↑n, ↑n).1 + (↑n, ↑n).2 = ↑(md a :: l).length;  i2 : md a :: l = bd n (md a :: l).length
      --> i3 : room n p (↑n, ↑n) + α = 0;  i4 : ∀ (r s : Pt), T r s → ¬(Ab (vert n) 1 p (↑n, ↑n) ⊔ P) r s
      simp only [length_cons, bd_succ, cons.injEq] at i1 i2
      --> i1 : ↑n + ↑n = ↑(l.length + 1)
      --> i2 : md a = md (if l.length < n then [] else east n) ∧ l = bd n l.length
      rw [if_neg (by omega), show l.length = 2 * n - 1 by omega] at i2
      --> i2 : md a = md (east n) ∧ l = bd n (2 * n - 1)
      have : St.mk l a [] = (first n).mir := by rw [md_inj i2.1, i2.2]; /-> ⊢ { l := bd n (2 * n - 1), a := east n, r := [] } = (first n).mir -/ rfl
      exact ⟨.A, [], by simp, forall_mem_singleton.2 (this ▸ first_spec.1.symm), by simp [this], by simp; omega, by simp [isS]; /-> ⊢ 0 = α + room n p (↑n, ↑n) -/ omega,
        fam_cons g0 v (Q := ⊥) (by simp [fam]) (by simp) fun x y k h => (cur x y k h).imp_right fun h =>
          i4 x y (g.le _ _ k) (by simpa [or_comm] using h)⟩
    --> u : ℚ;  f : Feas (u :: r) (md a);  R : Rt n T q (u :: r) β Q
    --> hN : 2 * (α + (room n p q + β)) + ↑(u :: r).length < ↑(N + 1)
    --> ⊢ Ends n G j { l := l, a := a, r := u :: r } p (α + (room n p q + β)) (P ⊔ (Ab (vert n) 0 p q ⊔ Q))
    obtain ⟨b, rfl⟩ : ∃ b, md b = u := by
      obtain ⟨h, c, rfl, -⟩ := f; obtain ⟨b, _, rfl⟩ := lo_pos h; /-> b : List Bool;  R : Rt n T q (lo (replicate w✝ false ++ true :: b) :: r) β Q;  hN : 2 * (α + (room n p q + β)) + ↑(lo (replicate w✝ false ++ true :: b) :: r).length < ↑(N + 1);  h : 0 < lo (replicate w✝ false ++ true :: b)  ⊢ ∃ b_1, md b_1 = lo (replicate w✝ false ++ true :: b) -/ simp
    --> ⊢ Ends n G j { l := l, a := a, r := md b :: r } p (α + (room n p q + β)) (P ⊔ (Ab (vert n) 0 p q ⊔ Q))
    exact step .A L v.symm R f.tail (by simp [isS, Mv.rev]; ring) nofun (by simp) fun x y => by simp [or_assoc, or_left_comm]
  --> d : ¬Done n (vert n) T p q
  simp only [Done, not_forall] at d
  --> d : ∃ x, ∃ (_ : Box n x) (_ : 0 < ar p q x), ¬∃ c, ar p q c = 1 ∧ T p c ∧ θ q < θ c
  obtain ⟨z, bz, hz, d⟩ := d
  --> z : Pt;  bz : Box n z;  hz : 0 < ar p q z;  d : ¬∃ c, ar p q c = 1 ∧ T p c ∧ θ q < θ c
  obtain ⟨c, h, e1, e2⟩ := g.apex e bz hz
  --> c : Pt;  h : ar p q c = 1;  e1 : T p c;  e2 : T q c
  have bc := g.box' e1
  --> bc : Box n c
  have ne {p} (e : T p c) : θ c < θ p ∨ θ p < θ c := by
    rw [lex bc (g.box e), lex (g.box e) bc]
    --> ⊢ (c.1 < p.1 ∨ c.1 = p.1 ∧ c.2 < p.2) ∨ p.1 < c.1 ∨ p.1 = c.1 ∧ p.2 < c.2
    obtain ⟨_, k⟩ := g.prim e
    --> k : ar p c w✝ = 1
    clear * - k; grind [ar]
  rcases ne e1 with k | k
  --> k : θ c < θ p
  · cases L with
    --> hj : j = Mv.S → T 0 (0 + vq n (lo a)) ∧ T (0 + vq n (lo a)) q;  e : T 0 q;  v : q = 0 + vq n (md a)
    --> lt : θ 0 < θ q;  bp : Box n 0;  hz : 0 < ar 0 q z;  d : ¬∃ c, ar 0 q c = 1 ∧ T 0 c ∧ θ q < θ c
    --> h : ar 0 q c = 1;  e1 : T 0 c;  k : θ c < θ 0;  hN : 2 * (0 + (room n 0 q + β)) + ↑r.length < ↑(N + 1)
    --> cur : ∀ (x y : Pt), G x y → (⊥ ⊔ (Ab (vert n) 0 0 q ⊔ Q)) x y → Same 0 q x y ∨ ⊥ x y ∨ Ab (vert n) 1 0 q x y ∨ Q x y
    --> ⊢ Ends n G j { l := [], a := a, r := r } 0 (0 + (room n 0 q + β)) (⊥ ⊔ (Ab (vert n) 0 0 q ⊔ Q))
    | nil => rw [lex bc bp] at k; simp [Box] at bc k; /-> bc : 0 ≤ c.1 ∧ c.1 ≤ ↑n ∧ 0 ≤ c.2 ∧ c.2 ≤ ↑n;  k : c.1 < 0 ∨ c.1 = 0 ∧ c.2 < 0 -/ omega
    | cons L v' e' u0 d =>
    --> u✝ : ℚ;  L : Lf n T o✝ l✝ k✝ P✝;  u0 : 0 < u✝;  v' : p = o✝ + vq n u✝;  e' : T o✝ p
    --> d : Done n (vert n) T o✝ p;  hN : 2 * (room n o✝ p + k✝ + (room n p q + β)) + ↑r.length < ↑(N + 1)
    --> cur : ∀ (x y : Pt), G x y → (Ab (vert n) 1 o✝ p ⊔ P✝ ⊔ (Ab (vert n) 0 p q ⊔ Q)) x y → Same p q x y ∨ (Ab (vert n) 1 o✝ p ⊔ P✝) x y ∨ Ab (vert n) 1 p q x y ∨ Q x y
    --> ⊢ Ends n G j { l := u✝ :: l✝, a := a, r := r } p (room n o✝ p + k✝ + (room n p q + β)) (Ab (vert n) 1 o✝ p ⊔ P✝ ⊔ (Ab (vert n) 0 p q ⊔ Q))
    obtain rfl := d.merge g.1 e' (v' ▸ vq_pos.2 u0) lt k h e1 e2
    --> L : Lf n T c l✝ k✝ P✝;  v' : p = c + vq n u✝;  e' : T c p;  d : Done n (vert n) T c p
    --> hN : 2 * (room n c p + k✝ + (room n p q + β)) + ↑r.length < ↑(N + 1)
    --> cur : ∀ (x y : Pt), G x y → (Ab (vert n) 1 c p ⊔ P✝ ⊔ (Ab (vert n) 0 p q ⊔ Q)) x y → Same p q x y ∨ (Ab (vert n) 1 c p ⊔ P✝) x y ∨ Ab (vert n) 1 p q x y ∨ Q x y
    --> ⊢ Ends n G j { l := u✝ :: l✝, a := a, r := r } p (room n c p + k✝ + (room n p q + β)) (Ab (vert n) 1 c p ⊔ P✝ ⊔ (Ab (vert n) 0 p q ⊔ Q))
    obtain ⟨b, b1, b2⟩ := frame_of bc bp bq k lt (.inl ⟨rfl, rfl⟩) (by simp [← h, dt, ar]; /-> ⊢ (p.1 - c.1) * (q.2 - p.2) - (p.2 - c.2) * (q.1 - p.1) = (q.1 - p.1) * (c.2 - p.2) - (q.2 - p.2) * (c.1 - p.1) -/ ring)
    --> b : List Bool;  b1 : vq n (lo b) = p - c;  b2 : vq n (hi b) = q - p
    obtain rfl := vq_inj (b1.trans (sub_eq_of_eq_add' v'))
    --> u0 : 0 < lo b;  v' : p = c + vq n (lo b)  ⊢ Ends n G j { l := lo b :: l✝, a := a, r := r } p … …
    have hb := vq_inj (b2.trans (sub_eq_of_eq_add' v))
    --> hb : hi b = md a
    refine step (.M hb) L (by simp [after, b1]) (R.cons (by simp [vq_md, b1, b2]) (g.symm e2) (md_pos b)) (f.mono (hb ▸ (lmh b).2.2.1.le))
      (by simp [isS, Mv.rev, room, ar] at h ⊢; linarith only [h]) (by simp [vq_md, b1, b2, e, e']) (by simp) fun x y => ?_
    --> x y : Pt
    --> ⊢ (Ab (vert n) 1 c p ⊔ P✝) x y ∨ Ab (vert n) 1 p q x y ∨ Q x y → P✝ x y ∨ (Ab (vert n) 0 c q ⊔ Q) x y
    have := Ab.merge (r := x) (s := y) (ar_rot (ar_rot h)) k lt
    --> this : Ab (vert n) 1 c p x y ∨ Ab (vert n) 1 p q x y → Ab (vert n) 0 c q x y
    clear * - this; simp; /-> ⊢ (Ab (vert n) 1 c p x y ∨ P✝ x y) ∨ Ab (vert n) 1 p q x y ∨ Q x y → P✝ x y ∨ Ab (vert n) 0 c q x y ∨ Q x y -/ tauto
  --> k : θ p < θ c
  have k' := (ne e2).resolve_right fun k => d ⟨c, h, e1, k⟩
  --> k' : θ c < θ q
  obtain ⟨b, b1, b2⟩ := frame_of bp bc bq k k' (.inr ⟨rfl, rfl⟩) (by simp [← h, dt, ar]; /-> ⊢ (q.1 - c.1) * (c.2 - p.2) - (q.2 - c.2) * (c.1 - p.1) = (q.1 - p.1) * (c.2 - p.2) - (q.2 - p.2) * (c.1 - p.1) -/ ring)
  --> b : List Bool;  b1 : vq n (lo b) = q - c;  b2 : vq n (hi b) = c - p
  obtain rfl : a = b := md_inj (vq_inj (n := n) (by simp [vq_md b, b1, b2, v]))
  have l0 : 0 < lo a := (vq_pos (n := n) (p := c)).1 (by simpa [b1])
  obtain ⟨b, hb⟩ : ∃ b, hi a = md b := by
    refine Or.resolve_left (a := hi a = 1) (by clear * -; fun_induction fr a <;> simp [*]) fun e => ?_
    --> e : hi a = 1  ⊢ False
    rw [e] at b2; simp [vq, unmap, Prod.ext_iff] at b2; rw [lex bp bc] at k; /-> k : p.1 < c.1 ∨ p.1 = c.1 ∧ p.2 < c.2;  b2 : -1 = c.1 - p.1 ∧ 1 - (-1 + -↑n) = c.2 - p.2 -/ omega
  refine step (.S hb) L rfl ((R.cons (by simp [b1]) (g.symm e2) l0).cons (by simp [← hb, b2]) e1 (md_pos b)) ⟨l0, a, rfl, hb.ge, f⟩
    (by simp [isS, Mv.rev, room, ar] at h ⊢; linarith only [h]) nofun (fun w => ?_) fun x y => ?_
  --> w : j = Mv.S ∧ Mv.S = Mv.S  ⊢ G p q
  · refine g.forced ?_ (by rw [b1]; abel) (vq_pos.2 l0) ?_ (hj w.1).1 (hj w.1).2 e1 e2 e
    --> ⊢ ar p (p + vq n (lo a)) q = 1
    · simp [b1, ← h, ar]; /-> ⊢ (q.1 - c.1) * (q.2 - p.2) - (q.2 - c.2) * (q.1 - p.1) = (q.1 - p.1) * (c.2 - p.2) - (q.2 - p.2) * (c.1 - p.1) -/ ring
    --> ⊢ θ (p + vq n (lo a)) < θ q
    · rw [v, vq_md, ← add_assoc, vq_pos, hb]; /-> ⊢ 0 < md b -/ exact md_pos b
  --> x y : Pt
  --> ⊢ P x y ∨ Ab (vert n) 1 p q x y ∨ Q x y → P x y ∨ (Ab (vert n) 0 p c ⊔ (Ab (vert n) 0 c q ⊔ Q)) x y
  · have := Ab.split (r := x) (s := y) h k k'
    --> this : Ab (vert n) 1 p q x y → Ab (vert n) 0 p c x y ∨ Ab (vert n) 0 c q x y
    clear * - this; simp; /-> ⊢ P x y ∨ Ab (vert n) 1 p q x y ∨ Q x y → P x y ∨ Ab (vert n) 0 p c x y ∨ Ab (vert n) 0 c q x y ∨ Q x y -/ tauto

theorem exists_run (h : 0 < n) (g : Gr n G) : ∃ xs, Run (first n) (first n).mir (3 * n ^ 2 + 2 * n) (2 * n ^ 2) xs ∧ G ∈ fam n 0 xs := by
  obtain ⟨T, f⟩ := full g (vert n)
  --> T : Gph;  f : Full n (vert n) G T
  have b : Box n 0 := by simp [Box]
  obtain ⟨P, r, c⟩ := Rt.first f (2 * n - 1 + 1) b (by simp; /-> ⊢ ↑(2 * n - 1) + 1 = 2 * ↑n -/ omega)
  --> P : Gph;  r : Rt n T 0 (bd n (2 * n - 1 + 1)) (2 * ↑n * (↑n - 0.1)) P
  --> c : ∀ (r s : Pt), T r s → 2 * θ 0 < θ r + θ s → P r s
  rw [bd_succ, if_neg (by omega)] at r
  --> r : Rt n T 0 (md (east n) :: bd n (2 * n - 1)) (2 * ↑n * (↑n - 0.1)) P
  obtain ⟨k, xs, h1, h2, h3, h4, h5, H, m, l, u⟩ := sweep g f _ (j := .A) .nil r first_spec.1.2 nofun (exists_nat_gt _).choose_spec
  --> k : Mv;  xs : List Ev
  --> h1 : List.IsChain Nx ((Mv.A, { l := [], a := east n, r := bd n (2 * n - 1) }, k) :: xs)
  --> h2 : ∀ y ∈ (Mv.A, { l := [], a := east n, r := bd n (2 * n - 1) }, k) :: xs, y.2.1.Ok
  --> h3 : ∃ i, ((Mv.A, { l := [], a := east n, r := bd n (2 * n - 1) }, k) :: xs).getLast? = some (i, (first n).mir, Mv.A)
  --> h4 : 2 * ↑xs.length + 1 = 3 * (0 + 2 * ↑n * (↑n - 0.1)) + 2 * ↑n + ↑{ l := [], a := east n, r := bd n (2 * n - 1) }.r.length - ↑{ l := [], a := east n, r := bd n (2 * n - 1) }.l.length
  --> h5 : isS k + (map Ev.tri xs).sum = 0 + 2 * ↑n * (↑n - 0.1);  H : Gph
  --> m : H ∈ fam n 0 ((Mv.A, { l := [], a := east n, r := bd n (2 * n - 1) }, k) :: xs);  l : H ≤ G
  --> u : ∀ (x y : Pt), G x y → (⊥ ⊔ P) x y → H x y
  refine ⟨_, ⟨h1, h2, ⟨_, rfl⟩, h3, ?_, ?_⟩, l.antisymm (fun x y e => u x y e (.inr (c x y (f.le _ _ e) ?_))) ▸ m⟩
  --> ⊢ ((Mv.A, { l := [], a := east n, r := bd n (2 * n - 1) }, k) :: xs).length = 3 * n ^ 2 + 2 * n
  · have : ((bd n (2 * n - 1)).length : ℤ) = 2 * n - 1 := by simp [bd]; /-> ⊢ ↑(2 * n - 1) = 2 * ↑n - 1 -/ omega
    simp at h4 ⊢; zify; /-> h4 : 2 * ↑xs.length + 1 = 3 * (2 * ↑n * ↑n) + 2 * ↑n + ↑(bd n (2 * n - 1)).length  ⊢ ↑xs.length + 1 = 3 * ↑n ^ 2 + 2 * ↑n -/ linarith
  --> ⊢ (map Ev.tri ((Mv.A, { l := [], a := east n, r := bd n (2 * n - 1) }, k) :: xs)).sum = 2 * ↑n ^ 2
  · simp [Ev.tri, show isS .A = 0 from rfl, h5]; /-> ⊢ 2 * ↑n * ↑n = 2 * ↑n ^ 2 -/ ring
  --> x y : Pt;  e : G x y  ⊢ 2 * θ 0 < θ x + θ y
  · obtain ⟨_, k⟩ := g.prim e
    --> h1 : List.IsChain Nx ((Mv.A, { l := [], a := east n, r := bd n (2 * n - 1) }, k✝) :: xs)
    --> h2 : ∀ y ∈ (Mv.A, { l := [], a := east n, r := bd n (2 * n - 1) }, k✝) :: xs, y.2.1.Ok
    --> h3 : ∃ i, ((Mv.A, …, k✝) :: xs).getLast? = some (i, (first n).mir, Mv.A)
    --> h5 : isS k✝ + (map Ev.tri xs).sum = 0 + 2 * ↑n * (↑n - 0.1)
    --> m : H ∈ fam n 0 ((Mv.A, { l := [], a := east n, r := bd n (2 * n - 1) }, k✝) :: xs)
    --> k : ar x y w✝ = 1
    have p := g.box e; have q := g.box' e
    --> p : Box n x;  q : Box n y
    have a := lex b p; have b := lex b q
    --> a : θ 0 < θ x ↔ 0.1 < x.1 ∨ 0.1 = x.1 ∧ 0.2 < x.2;  b : θ 0 < θ y ↔ 0.1 < y.1 ∨ 0.1 = y.1 ∧ 0.2 < y.2
    clear * - k p q a b; simp [Box, ar, dt, vert] at *; /-> k : (y.1 - x.1) * (w✝.2 - x.2) - (y.2 - x.2) * (w✝.1 - x.1) = 1;  p : 0 ≤ x.1 ∧ x.1 ≤ ↑n ∧ 0 ≤ x.2 ∧ x.2 ≤ ↑n;  q : 0 ≤ y.1 ∧ y.1 ≤ ↑n ∧ 0 ≤ y.2 ∧ y.2 ≤ ↑n;  a : 0 < x.1 * (↑n + 1) + x.2 ↔ 0 < x.1 ∨ 0 = x.1 ∧ 0 < x.2;  b : 0 < y.1 * (↑n + 1) + y.2 ↔ 0 < y.1 ∨ 0 = y.1 ∧ 0 < y.2  ⊢ 0 < x.1 * (↑n + 1) + x.2 + (y.1 * (↑n + 1) + y.2) -/ grind

open Finset in
theorem crude (h : 0 < n) : (Problem.count (n + 1) : ℝ) ≤ 6 ^ (3 * n ^ 2 + 2 * n) := by
  classical
  choose f r m using fun G : {G // Gr n G} => exists_run h G.2
  --> f : { G // Gr n G } → List Ev
  --> r : ∀ (G : { G // Gr n G }), Run (first n) (first n).mir (3 * n ^ 2 + 2 * n) (2 * ↑n ^ 2) (f G)
  --> m : ∀ (G : { G // Gr n G }), ↑G ∈ fam n 0 (f G)
  generalize 3 * n ^ 2 + 2 * n = N at *
  --> N : ℕ;  r : ∀ (G : { G // Gr n G }), Run (first n) (first n).mir N (2 * ↑n ^ 2) (f G)
  --> ⊢ ↑(Problem.count (n + 1)) ≤ 6 ^ N
  replace r : ∀ xs ∈ univ.image f, Run _ _ N _ xs := forall_mem_image.2 fun G _ => r G
  --> r : ∀ xs ∈ image f univ, Run (first n) (first n).mir N (2 * ↑n ^ 2) xs
  have : Nonempty Ev := ⟨.A, first n, .A⟩
  have k (j s) := sub1_of (p := fun _ => 1 / 3) (j := j) (s := s) (by simp) (by norm_num)
  --> k : ∀ (j : Mv) (s : St), Sub1 (fun x => 1 / 3) fun x => x.1 = j ∧ x.2.1 = s
  have := kraft_chain (by simp) (sub1_nx k) (k .A (first n)) N (S := univ.image f) id (by simp) fun xs m => by
    --> xs : List Ev;  m : xs ∈ image f univ
    --> ⊢ (id xs).length = N ∧ (∀ x ∈ (id xs).head?, x.1 = Mv.A ∧ x.2.1 = first n) ∧ List.IsChain Nx (id xs)
    obtain ⟨a, -, ⟨_, b⟩, -, c, -⟩ := r xs m
    --> a : List.IsChain Nx xs;  w✝ : Mv;  b : xs.head? = some (Mv.A, first n, w✝);  c : xs.length = N
    exact ⟨c, by simp only [id, b]; rintro _ ⟨⟩; simp, a⟩
  --> this : ∑ i ∈ image f univ, (List.map (fun x => 1 / 3) (id i)).prod ≤ 1
  have c : Problem.count (n + 1) ≤ ∑ xs ∈ univ.image f, 2 ^ N := by
    rw [count_eq]
    --> ⊢ Fintype.card { T // Gr n T } ≤ ∑ xs ∈ image f univ, 2 ^ N
    refine (card_le_card_of_injOn _ (fun G _ => mem_biUnion.2 ⟨_, mem_image_of_mem _ (mem_univ G), m G⟩) Subtype.val_injective.injOn).trans
      (card_biUnion_le.trans (Finset.sum_le_sum fun xs m => (fam_le ..).trans ((List.prod_le_pow_card _ 2 ?_).trans ?_)))
    --> xs : List Ev;  m : xs ∈ image f univ  ⊢ ∀ x ∈ List.map Ev.wt xs, x ≤ 2
    · grind [Ev.wt]
    --> xs : List Ev;  m : xs ∈ image f univ  ⊢ 2 ^ (List.map Ev.wt xs).length ≤ 2 ^ N
    · simp [(r xs m).2.2.2.2]
  refine (Nat.cast_le.2 c).trans (le_trans ?_ (mul_le_of_le_one_right (by positivity) this))
  --> ⊢ ↑(∑ xs ∈ image f univ, 2 ^ N) ≤ 6 ^ N * ∑ i ∈ image f univ, (List.map (fun x => 1 / 3) (id i)).prod
  rw [Nat.cast_sum, mul_sum]; gcongr with xs m
  --> xs : List Ev;  m : xs ∈ image f univ  ⊢ ↑(2 ^ N) ≤ 6 ^ N * (List.map (fun x => 1 / 3) (id xs)).prod
  norm_num [(r xs m).2.2.2.2, ← mul_pow]

end Up

end

section -- Lo.Tile



namespace Lo
open Problem Filter Real

abbrev Tile (n) := {G : {G // Gr n G} // ∀ p q, G.1 p q → ¬Run.Roof n p q}

variable {n : ℕ}

def Run.tile {t0 t1} (ρ : Run n t0 t1) (S : ℕ × Bool → Prop) : Tile n := ⟨⟨_, ρ.gr S⟩, fun p q ⟨x, s, _, e⟩ r => by
  --> ⊢ False
  obtain ⟨-, -, l, c, b, a⟩ := ρ.slot_spec s
  --> l : θ (ρ.src x) < θ (ρ.tgt x);  c : Pt;  b : Box n c;  a : ar (ρ.src x) (ρ.tgt x) c = 1
  have := Run.Roof.le (by grind only [Run.Roof]) l.le b; /-> this : ar (ρ.src x) (ρ.tgt x) c ≤ 0 -/ omega⟩

def Tile.at (G : Tile n) (v p q : Pt) := G.1.1 (p - n • v) (q - n • v)

theorem Tile.loc {G : Tile n} {v p q z} (h : G.at v p q) (o : z ∈ line p q) : v = (⌈z.1 / n⌉ - 1, ⌊z.2 / n⌋) := by
  obtain ⟨t, t0, t1, x, y⟩ := mem_line.1 o
  --> t : ℝ;  t0 : 0 < t;  t1 : t < 1;  x : ↑p.1 + t * (↑q.1 - ↑p.1) = z.1
  --> y : ↑p.2 + t * (↑q.2 - ↑p.2) = z.2
  obtain ⟨a1, a2, a3, a4⟩ := G.1.2.box h
  --> a1 : 0 ≤ (p - n • v).1;  a2 : (p - n • v).1 ≤ ↑n;  a3 : 0 ≤ (p - n • v).2;  a4 : (p - n • v).2 ≤ ↑n
  obtain ⟨b1, b2, b3, b4⟩ := G.1.2.box' h
  --> b1 : 0 ≤ (q - n • v).1;  b2 : (q - n • v).1 ≤ ↑n;  b3 : 0 ≤ (q - n • v).2;  b4 : (q - n • v).2 ≤ ↑n
  obtain ⟨c, d, e⟩ : 0 < (p - n • v).1 + (q - n • v).1 ∧ (p - n • v).2 + (q - n • v).2 < 2 * n ∧ 0 < n := by
    have := G.2 _ _ h; unfold Run.Roof at this; /-> this : ¬((p - n • v).1 = 0 ∧ (q - n • v).1 = 0 ∨ (p - n • v).2 = ↑n ∧ (q - n • v).2 = ↑n) -/ omega
  simp only [Prod.fst_sub, Prod.snd_sub, Prod.smul_fst, Prod.smul_snd, Int.nsmul_eq_mul] at *
  --> a1 : 0 ≤ p.1 - ↑n * v.1;  a2 : p.1 - ↑n * v.1 ≤ ↑n;  a3 : 0 ≤ p.2 - ↑n * v.2
  --> a4 : p.2 - ↑n * v.2 ≤ ↑n;  b1 : 0 ≤ q.1 - ↑n * v.1;  b2 : q.1 - ↑n * v.1 ≤ ↑n
  --> b3 : 0 ≤ q.2 - ↑n * v.2;  b4 : q.2 - ↑n * v.2 ≤ ↑n;  c : 0 < p.1 - ↑n * v.1 + (q.1 - ↑n * v.1)
  --> d : p.2 - ↑n * v.2 + (q.2 - ↑n * v.2) < 2 * ↑n
  rify at a1 a2 a3 a4 b1 b2 b3 b4 c d e
  --> a1 : 0 ≤ ↑p.1 - ↑n * ↑v.1;  a2 : ↑p.1 - ↑n * ↑v.1 ≤ ↑n;  a3 : 0 ≤ ↑p.2 - ↑n * ↑v.2
  --> a4 : ↑p.2 - ↑n * ↑v.2 ≤ ↑n;  b1 : 0 ≤ ↑q.1 - ↑n * ↑v.1;  b2 : ↑q.1 - ↑n * ↑v.1 ≤ ↑n
  --> b3 : 0 ≤ ↑q.2 - ↑n * ↑v.2;  b4 : ↑q.2 - ↑n * ↑v.2 ≤ ↑n;  c : 0 < ↑p.1 - ↑n * ↑v.1 + (↑q.1 - ↑n * ↑v.1)
  --> d : ↑p.2 - ↑n * ↑v.2 + (↑q.2 - ↑n * ↑v.2) < 2 * ↑n;  e : 0 < ↑n
  have k (a b : ℝ) (u : 0 ≤ a) (v : 0 ≤ b) : 0 ≤ a + t * (b - a) ∧ (0 < a + b → 0 < a + t * (b - a)) :=
    ⟨by nlinarith only [u, v, t0, t1], fun h => by rcases u.eq_or_lt with rfl | u <;> nlinarith only [h, u, v, t0, t1]⟩
  rw [← sub_nonneg] at a2 a4 b2 b4
  --> a2 : 0 ≤ ↑n - (↑p.1 - ↑n * ↑v.1);  a4 : 0 ≤ ↑n - (↑p.2 - ↑n * ↑v.2);  b2 : 0 ≤ ↑n - (↑q.1 - ↑n * ↑v.1)
  --> b4 : 0 ≤ ↑n - (↑q.2 - ↑n * ↑v.2)
  refine Prod.ext (eq_sub_of_add_eq (Int.ceil_eq_iff.2 ?_).symm) (Int.floor_eq_iff.2 ?_).symm <;> push_cast <;> constructor <;> field_simp
  --> ⊢ (↑v.1 + 1 - 1) * ↑n < z.1
  · linarith [(k _ _ a1 b1).2 c]
  --> ⊢ z.1 ≤ ↑n * (↑v.1 + 1)
  · linarith [(k _ _ a2 b2).1]
  --> ⊢ ↑v.2 * ↑n ≤ z.2
  · linarith [(k _ _ a3 b3).1]
  --> ⊢ z.2 < ↑n * (↑v.2 + 1)
  · linarith [(k _ _ a4 b4).2 (by linarith)]

theorem tiling (n k : ℕ) : Nat.card (Tile n) ^ (k * k) ≤ count (k * n + 1) := by
  let v (i : Fin k × Fin k) : Pt := (i.1, i.2)
  have m (a b c d : Pt) : ar (a - d) (b - d) (c - d) = ar a b c := by simp [ar]
  have u {G H : Tile n} {i j p q r s z} (a : G.at (v i) p q) (b : H.at (v j) r s) (c : z ∈ line p q) (d : z ∈ line r s) : i = j := by
    simpa [v, Prod.ext_iff, Fin.ext_iff] using (Tile.loc a c).trans (Tile.loc b d).symm
  have g (f : _ → Tile n) : Gr (k * n) fun p q => ∃ i, (f i).at (v i) p q := by
    refine ⟨.imp fun i => (f i).1.2.symm, fun ⟨i, h⟩ => ?_, fun ⟨i, h⟩ => ?_, fun ⟨i, a⟩ ⟨j, b⟩ c => ?_⟩
    --> p✝ q✝ : Pt;  x✝ : ∃ i, (f i).at (v i) p✝ q✝;  i : Fin k × Fin k;  h : (f i).at (v i) p✝ q✝
    --> ⊢ Box (k * n) p✝
    · obtain ⟨a, b, c, d⟩ := (f i).1.2.box h
      --> a : 0 ≤ (p✝ - n • v i).1;  b : (p✝ - n • v i).1 ≤ ↑n;  c : 0 ≤ (p✝ - n • v i).2
      --> d : (p✝ - n • v i).2 ≤ ↑n
      simp [v, Box] at a b c d ⊢
      --> a : ↑n * ↑↑i.1 ≤ p✝.1;  b : p✝.1 ≤ ↑n + ↑n * ↑↑i.1;  c : ↑n * ↑↑i.2 ≤ p✝.2
      --> d : p✝.2 ≤ ↑n + ↑n * ↑↑i.2  ⊢ 0 ≤ p✝.1 ∧ p✝.1 ≤ ↑k * ↑n ∧ 0 ≤ p✝.2 ∧ p✝.2 ≤ ↑k * ↑n
      refine ⟨?_, ?_, ?_, ?_⟩ <;> nlinarith [i.1.2, i.2.2]
    --> p✝ q✝ : Pt;  x✝ : ∃ i, (f i).at (v i) p✝ q✝;  i : Fin k × Fin k;  h : (f i).at (v i) p✝ q✝
    --> ⊢ Prim p✝ q✝
    · obtain ⟨c, e⟩ := (f i).1.2.prim h
      --> c : Pt;  e : ar (p✝ - n • v i) (q✝ - n • v i) c = 1
      exact ⟨c + n • v i, by rwa [← m _ _ _ (n • v i), add_sub_cancel_right]⟩
    --> p✝ q✝ r✝ s✝ : Pt;  x✝¹ : ∃ i, (f i).at (v i) p✝ q✝;  x✝ : ∃ i, (f i).at (v i) r✝ s✝
    --> c : Cross p✝ q✝ r✝ s✝;  i : Fin k × Fin k;  a : (f i).at (v i) p✝ q✝;  j : Fin k × Fin k
    --> b : (f j).at (v j) r✝ s✝  ⊢ False
    · obtain ⟨z, x, y⟩ := Set.not_disjoint_iff.1 c.meet
      --> z : ℝ × ℝ;  x : z ∈ line p✝ q✝;  y : z ∈ line r✝ s✝
      obtain rfl := u a b x y
      --> b : (f i).at (v i) r✝ s✝
      exact (f i).1.2.nc a b (by simpa only [Cross, m] using c)
  have {f g : _ → Tile n} (e : (fun p q => ∃ i, (f i).at (v i) p q) = fun p q => ∃ i, (g i).at (v i) p q) {i p q}
      (h : (f i).1.1 p q) : (g i).1.1 p q := by
    rw [← add_sub_cancel_right p (n • v i), ← add_sub_cancel_right q (n • v i)] at h ⊢
    --> h : ↑↑(f i) (p + n • v i - n • v i) (q + n • v i - n • v i)
    --> ⊢ ↑↑(g i) (p + n • v i - n • v i) (q + n • v i - n • v i)
    obtain ⟨j, k⟩ := (congrFun₂ e _ _).mp ⟨i, h⟩
    --> v : Fin k✝ × Fin k✝ → Pt;  u : ∀ {G H : Tile n} {i j : Fin k✝ × Fin k✝} {p q r s : Pt} {z : ℝ × ℝ}, …
    --> g✝ : ∀ (f : Fin k✝ × Fin k✝ → Tile n), Gr (k✝ * n) fun p q => ∃ i, (f i).at (v i) p q
    --> f g : Fin k✝ × Fin k✝ → Tile n;  i j : Fin k✝ × Fin k✝
    --> k : (g j).at (v j) (p + n • v i) (q + n • v i)
    rwa [← u h k (midpoint_mem_openSegment ..) (midpoint_mem_openSegment ..)] at k
  have := Nat.card_le_card_of_injective (fun f => Subtype.mk _ (g f)) fun f g e => by
    --> f g : Fin k × Fin k → Tile n
    --> e : (fun f => ⟨fun p q => ∃ i, (f i).at (v i) p q, ⋯⟩) f = (fun f => ⟨fun p q => ∃ i, (f i).at (v i) p q, ⋯⟩) g
    --> ⊢ f = g
    rw [Subtype.mk.injEq] at e; ext; /-> e : (fun p q => ∃ i, (f i).at (v i) p q) = fun p q => ∃ i, (g i).at (v i) p q;  x✝² : Fin k × Fin k;  x✝¹ x✝ : Pt  ⊢ ↑↑(f x✝²) x✝¹ x✝ ↔ ↑↑(g x✝²) x✝¹ x✝ -/ exact ⟨this e, this e.symm⟩
  --> this : Nat.card (Fin k × Fin k → Tile n) ≤ Nat.card (Subtype (Gr (k * n)))
  rw [Nat.card_fun] at this
  --> this : Nat.card (Tile n) ^ Nat.card (Fin k × Fin k) ≤ Nat.card (Subtype (Gr (k * n)))
  simpa [count_eq] using this

theorem lower {b : ℝ} (n0 : 0 < n) (h : exp (b * (n * n)) ≤ Nat.card (Tile n)) : Lower b := by
  have bd : IsBoundedUnder (· ≤ ·) atTop fun L : ℕ => log (count L) / (L : ℝ) ^ 2 := by
    refine isBoundedUnder_of_eventually_le (a := 3 * log 6) ?_
    --> ⊢ ∀ᶠ (x : ℕ) in atTop, log ↑(count x) / ↑x ^ 2 ≤ 3 * log 6
    filter_upwards [eventually_ge_atTop 2] with n h
    --> n0 : 0 < n✝;  h✝ : rexp (b * (↑n✝ * ↑n✝)) ≤ ↑(Nat.card (Tile n✝));  h : 2 ≤ n
    --> ⊢ log ↑(count n) / ↑n ^ 2 ≤ 3 * log 6
    obtain _ | n := n
    --> n0 : 0 < n;  h : 2 ≤ 0  ⊢ log ↑(count 0) / ↑0 ^ 2 ≤ 3 * log 6
    · simp at h
    --> h : 2 ≤ n + 1  ⊢ log ↑(count (n + 1)) / ↑(n + 1) ^ 2 ≤ 3 * log 6
    have z : 0 < count (n + 1) := count_eq n ▸ Fintype.card_pos_iff.2 ⟨⊥, nofun, nofun, nofun, nofun⟩
    grw [Up.crude (by omega), log_pow, show 3 * n ^ 2 + 2 * n ≤ 3 * (n + 1) ^ 2 by nlinarith]
    --> ⊢ ↑(3 * (n + 1) ^ 2) * log 6 / ↑(n + 1) ^ 2 ≤ 3 * log 6
    push_cast; field_simp; /-> ⊢ 1 ≤ 1 -/ rfl
  have t := ((tendsto_natCast_div_add_atTop (1 / n : ℝ)).pow 2).const_mul b
  --> t : Tendsto (fun x => b * (↑x / (↑x + 1 / ↑n)) ^ 2) atTop (nhds (b * 1 ^ 2))
  refine le_of_forall_lt_imp_le_of_dense fun c l => le_limsup_of_frequently_le (frequently_atTop.2 fun a => ?_) bd
  --> c : ℝ;  l : c < b;  a : ℕ  ⊢ ∃ b, a ≤ b ∧ c ≤ log ↑(count b) / ↑b ^ 2
  obtain ⟨k, u, v⟩ := ((t.eventually_const_le (u := c) (by simpa)).and (eventually_ge_atTop a)).exists
  --> k : ℕ;  u : c ≤ b * (↑k / (↑k + 1 / ↑n)) ^ 2;  v : a ≤ k
  refine ⟨k * n + 1, by nlinarith, u.trans ?_⟩
  --> ⊢ b * (↑k / (↑k + 1 / ↑n)) ^ 2 ≤ log ↑(count (k * n + 1)) / ↑(k * n + 1) ^ 2
  have := (pow_le_pow_left₀ (exp_nonneg _) h (k * k)).trans (mod_cast tiling n k : _ ≤ (count (k * n + 1) : ℝ))
  --> this : rexp (b * (↑n * ↑n)) ^ (k * k) ≤ ↑(count (k * n + 1))
  grw [← this, log_pow, log_exp]
  --> ⊢ b * (↑k / (↑k + 1 / ↑n)) ^ 2 ≤ ↑(k * k) * (b * (↑n * ↑n)) / ↑(k * n + 1) ^ 2
  push_cast; field_simp; /-> ⊢ b * ↑k ^ 2 ≤ b * ↑k ^ 2 -/ rfl

end Lo

end

section -- Lo.Main



namespace Lo
open Numerics Chance MeasureTheory Finset Real
set_option allowUnsafeReducibility true
attribute [irreducible] cuta cutb nl px py qx qy Numerics.lt rt
noncomputable def mv (d t) := move d t (trial.T d (K * t + 2))

theorem causal (k : 3 < K) {d e t} (h : ∀ s < t, mv d s = mv e s) (i) (l : i < K * t + 3) : trial.T d i = trial.T e i := by
  induction i using Nat.strong_induction_on with | _ i ih
  --> ih : ∀ m < i, m < K * t + 3 → trial.T d m = trial.T e m
  have a : (fun j => if j < i then trial.T d j else 0) = fun j => if j < i then trial.T e j else 0 :=
    funext fun j => ite_congr rfl (fun h => ih j h (h.trans l)) fun _ => rfl
  have b : (if i % K = 3 ∧ 0 < i then move d (i / K) (trial.T d (i - 1)) else 0) =
      if i % K = 3 ∧ 0 < i then move e (i / K) (trial.T e (i - 1)) else 0 := ite_congr rfl (fun c => by
    --> c : i % K = 3 ∧ 0 < i  ⊢ move d (i / K) (trial.T d (i - 1)) = move e (i / K) (trial.T e (i - 1))
    have := Nat.div_add_mod i K
    --> this : K * (i / K) + i % K = i
    rw [show i - 1 = K * (i / K) + 2 by omega]
    --> ⊢ move d (i / K) (trial.T d (K * (i / K) + 2)) = move e (i / K) (trial.T e (K * (i / K) + 2))
    exact h _ (Nat.lt_of_mul_lt_mul_left (a := K) (by omega))) fun _ => rfl
  rw [trial.T.eq_def d i, trial.T.eq_def e i, a, b]

noncomputable def nbits (d t) := if mv d t = 1 then 2 else if mv d t = 2 ∧ mv d (t - 1) ≠ 1 then 1 else 0
noncomputable def wid (d t) := width (trial.T d (K * t + 2)) (mv d t)
noncomputable def info (d t) := if t < T0 then 0 else nl (wid d t)

open Classical in
noncomputable def opts (ρ : Run NB T0 T1) : Finset (ℕ × Bool) := {x ∈ range T1 ×ˢ univ | ρ.Opt x}

theorem trial_spec (h : Facts) {d} (p : trial d ≠ 0) : ∃ ρ : Run NB T0 T1, ρ.m = mv d ∧
    (∀ t, ρ.P t = (↑(px (trial.T d (K * t))), ↑(py (trial.T d (K * t)))) ∧ ρ.Q t = (↑(qx (trial.T d (K * t))), ↑(qy (trial.T d (K * t))))) ∧
    trial d = ∑ t ∈ range T1, info d t + 2977044470 * #(opts ρ) := by
  obtain ⟨a, b⟩ := (ite_ne_right_iff.1 p).1
  --> a : ∀ t < T1 + 1, sane t ((fun t j => trial.T d (K * lt (trial.T d (K * t + 1)) + j)) t 0) (trial.T d (K * t)) ((fun t j => trial.T d (K * rt (trial.T d (K * t + 1)) + j)) t 0) (trial.T d (K * t + 1)) = 1
  have e : trial d = ∑ t ∈ range T1, if t < T0 then 0 else nl (wid d t) + 2977044470 * nbits d t := if_pos ⟨a, b⟩
  have u (a b c d e f : ℕ) : uni a b c d e f = 1 ↔ ar (a, b) (c, d) (e, f) = 1 := by simp only [uni, ar]; /-> ⊢ (if a * d + c * f + e * b = b * c + d * e + f * a + 1 then 1 else 0) = 1 ↔ (↑c - ↑a) * (↑f - ↑b) - (↑d - ↑b) * (↑e - ↑a) = 1 -/ grind only
  have v (a b : ℕ) : θ (a, b) = hor a b := by simp [dt, dir, hor]; /-> ⊢ ↑a * 46368 + ↑b * 28657 = 46368 * ↑a + 28657 * ↑b -/ ring
  simp only [sane, legal, u, Ne.ite_eq_left_iff (one_ne_zero' ℕ), Nat.lt_add_one_iff, add_zero] at a b
  obtain ⟨-, h1, h2, -⟩ := h.1
  --> h1 : 0 < T0;  h2 : T0 ≤ T1
  refine ⟨⟨fun t => (px (trial.T d (K * t)), py (trial.T d (K * t))), fun t => (qx (trial.T d (K * t)), qy (trial.T d (K * t))),
    fun t => lt (trial.T d (K * t + 1)), fun t => rt (trial.T d (K * t + 1)), mv d, ⟨h1, h2, fun _ h => if_pos h⟩,
    fun t h => ?_, fun t h => ?_, fun t h => ?_, fun t h => ?_, ?_, ?_, fun t h k => ?_⟩, rfl, fun _ => ⟨rfl, rfl⟩, ?_⟩
  --> t : ℕ;  h : t ≤ T1
  --> ⊢ lt (trial.T d (K * t + 1)) ≤ t ∧ rt (trial.T d (K * t + 1)) ≤ t ∧ θ (↑(px (trial.T d (K * lt (trial.T d (K * t + 1))))), ↑(py (trial.T d (K * lt (trial.T d (K * t + 1)))))) ≤ θ … ∧ θ (↑(px (trial.T d (K * t))), ↑(py (trial.T d (K * t)))) < θ … ∧ θ (↑(qx (trial.T d (K * t))), ↑(qy (trial.T d (K * t)))) ≤ θ (↑(qx (trial.T d (K * rt (trial.T d (K * t + 1))))), ↑(qy (trial.T d (K * rt (trial.T d (K * t + 1))))))
  · simp only [v, Nat.cast_le, Nat.cast_lt, a t h, and_self]
  --> t : ℕ;  h : t ≤ T1  ⊢ Box NB … ∧ Box NB …
  · have := (a t h).2.2.1; simp only [Box]; /-> this : max (max (px (trial.T d (K * t))) (py (trial.T d (K * t)))) (max (qx (trial.T d (K * t))) (qy (trial.T d (K * t)))) ≤ NB  ⊢ (0 ≤ ↑(px (trial.T d (K * t))) ∧ ↑(px (trial.T d (K * t))) ≤ ↑NB ∧ 0 ≤ ↑(py (trial.T d (K * t))) ∧ ↑(py (trial.T d (K * t))) ≤ ↑NB) ∧ 0 ≤ ↑(qx (trial.T d (K * t))) ∧ ↑(qx (trial.T d (K * t))) ≤ ↑NB ∧ 0 ≤ ↑(qy (trial.T d (K * t))) ∧ ↑(qy (trial.T d (K * t))) ≤ ↑NB -/ omega
  --> t : ℕ;  h : t ≤ T1  ⊢ (long)
  · have := (a t h).2.2.2.2.2.2.1; dsimp only; omega
  --> t : ℕ;  h : t ≤ T0
  --> ⊢ ….2 = 0 ∧ (↑(qx (trial.T d (K * rt (trial.T d (K * t + 1))))), ↑(qy (trial.T d (K * rt (trial.T d (K * t + 1)))))).2 = 0 ∨ (↑(qx (trial.T d (K * t))), ↑(qy (trial.T d (K * t)))).1 = ↑NB ∧ (↑(qx (trial.T d (K * rt (trial.T d (K * t + 1))))), ↑(qy (trial.T d (K * rt (trial.T d (K * t + 1)))))).1 = ↑NB
  · have := (a t (by omega)).2.2.2.2.2.2.2.1; dsimp only; /-> this : T0 < t ∨ qy (trial.T d (K * t)) + qy (trial.T d (K * rt (trial.T d (K * t + 1)))) = 0 ∨ qx (trial.T d (K * t)) = NB ∧ qx (trial.T d (K * rt (trial.T d (K * t + 1)))) = NB  ⊢ ↑(qy (trial.T d (K * t))) = 0 ∧ … = 0 ∨ ↑(qx (trial.T d (K * t))) = ↑NB ∧ … = ↑NB -/ omega
  --> ⊢ (↑(px (trial.T d (K * T0))), ↑(py (trial.T d (K * T0)))).2 = 0 ∧ (↑(qx (trial.T d (K * T0))), ↑(qy (trial.T d (K * T0)))).2 = 0
  · have := (a T0 h2).2.2.2.2.2.2.2.2; dsimp only; /-> this : (T0 ≠ T0 ∨ py (trial.T d (K * T0)) + qy (trial.T d (K * T0)) = 0) ∧ (T0 ≠ T1 ∨ py (trial.T d (K * T0)) = NB ∧ qy (trial.T d (K * T0)) = NB ∧ qx (trial.T d (K * T0)) = NB)  ⊢ ↑(py (trial.T d (K * T0))) = 0 ∧ ↑(qy (trial.T d (K * T0))) = 0 -/ omega
  --> ⊢ (↑(px (trial.T d (K * T1))), ↑(py (trial.T d (K * T1)))).2 = ↑NB ∧ (↑(qx (trial.T d (K * T1))), ↑(qy (trial.T d (K * T1)))) = (↑NB, ↑NB)
  · simp [(a T1 le_rfl).2.2.2.2.2.2.2.2.2.neg_resolve_left rfl]
  --> t : ℕ;  h : t < T1;  k : T0 ≤ t  ⊢ (long)
  · simpa only [v, Nat.cast_lt, Nat.cast_inj, Prod.mk.injEq, and_assoc, mv] using (b t h).resolve_left k.not_gt
  --> ⊢ trial d = ∑ t ∈ range T1, info d t + 2977044470 * #(opts { P := fun t => …, Q := fun t => …, l := fun t => lt (trial.T d (K * t + 1)), r := fun t => rt (trial.T d (K * t + 1)), m := mv d, pos := ⋯, le := ⋯, box := ⋯, roof := ⋯, floor := ⋯, first := ⋯, last := ⋯, step := ⋯ })
  rw [e, opts, card_filter, sum_product, mul_sum, ← sum_add_distrib]
  --> ⊢ (∑ t ∈ range T1, if t < T0 then 0 else nl (wid d t) + 2977044470 * nbits d t) = ∑ x ∈ range T1, (info d x + 2977044470 * ∑ y, if ….Opt (x, y) then 1 else 0)
  congr; ext t
  --> t : ℕ  ⊢ (if t < T0 then 0 else …) = info d t + 2977044470 * ∑ y, if … (t, y) then 1 else 0
  clear * -; simp only [Fintype.sum_bool, Run.Opt, info, nbits]; /-> ⊢ (if t < T0 then 0 else nl (wid d t) + 2977044470 * if mv d t = 1 then 2 else if mv d t = 2 ∧ mv d (t - 1) ≠ 1 then 1 else 0) = (if t < T0 then 0 else nl (wid d t)) + 2977044470 * ((if T0 ≤ t ∧ (mv d t = 1 ∨ mv d t = 2 ∧ True ∧ mv d (t - 1) ≠ 1) then 1 else 0) + if T0 ≤ t ∧ (mv d t = 1 ∨ mv d t = 2 ∧ false = true ∧ mv d (t - 1) ≠ 1) then 1 else 0) -/ grind only

def Like (d : Draw) (t : ℕ) : Set ℝ := (fun u => ⌊65536 * u⌋₊ % 65536) ⁻¹' {r | t < T0 ∨ (if r < cuta (trial.T d (K * t + 2)) then 0 else
  if r < cutb (trial.T d (K * t + 2)) then 1 else 2) = mv d t}

theorem like_le (h : Facts) (d t) : law.real ((uniform · t) ⁻¹' Like d t) ≤ exp (-(info d t / 4294967296)) := by
  unfold info; split
  --> h✝ : t < T0  ⊢ law.real ((fun x => uniform x t) ⁻¹' Like d t) ≤ rexp (-(↑0 / 4294967296))
  · simp
  --> h✝ : ¬t < T0
  --> ⊢ law.real ((fun x => uniform x t) ⁻¹' Like d t) ≤ rexp (-(↑(nl (wid d t)) / 4294967296))
  refine le_trans ?_ (h.2.1 _ (by simp [wid, width]))
  --> ⊢ law.real ((fun x => uniform x t) ⁻¹' Like d t) ≤ ↑(wid d t) / 65536
  simp only [Like, wid, ‹¬_›, false_or]
  generalize trial.T _ _ = w, mv d t = m
  --> w m : ℕ
  set S := {r ∈ range 65536 | (if r < cuta w then 0 else if r < cutb w then 1 else 2) = m}
  refine (measureReal_mono (fun e k => ?_) (measure_ne_top _ _)).trans ((measureReal_biUnion_finset_le S fun r => {e | randint e t 65536 = r}).trans ?_)
  --> e : Draw
  --> ⊢ e ∈ ⋃ b ∈ S, {e | randint e t 65536 = b}
  · exact Set.mem_biUnion (mem_filter.2 ⟨mem_range.2 (randint_lt e t (by simp)), k⟩) rfl
  --> ⊢ ∑ p ∈ S, law.real {e | randint e t 65536 = p} ≤ ↑(width w m) / 65536
  rw [sum_congr rfl fun r k => law_randint t (mem_range.1 (mem_filter.1 k).1), sum_const, nsmul_eq_mul, mul_one_div, Nat.cast_ofNat]
  --> ⊢ ↑(#({r ∈ range 65536 | (if r < cuta w then 0 else if r < cutb w then 1 else 2) = m})) / 65536 ≤ ↑(width w m) / 65536
  gcongr
  --> ⊢ #({r ∈ range 65536 | (if r < cuta w then 0 else if r < cutb w then 1 else 2) = m}) ≤ width w m
  refine le_min ((card_filter_le ..).trans (card_range _).le) ?_
  --> ⊢ … ≤ if m = 0 then cuta w else if m = 1 then cutb w - cuta w else 65536 - cutb w
  have (a b : ℕ) (h : ∀ r < 65536, (if r < cuta w then 0 else if r < cutb w then 1 else 2) = m → a ≤ r ∧ r < b) : #S ≤ b - a :=
    (card_le_card fun r k => mem_Ico.2 (h r (mem_range.1 (mem_filter.1 k).1) (mem_filter.1 k).2)).trans (Nat.card_Ico ..).le
  split_ifs <;> [apply this 0; apply this; apply this] <;> clear this S <;> grind only

theorem moves_le (h : Facts) (d) : law.real {e | ∀ t < T1, mv e t = mv d t} ≤ exp (-((∑ t ∈ range T1, info d t : ℕ) / 4294967296)) := by
  refine (measureReal_mono (s₂ := ⋂ t ∈ range T1, (uniform · t) ⁻¹' Like d t) fun e k => Set.mem_iInter₂.2 fun t l => ?_).trans ?_
  --> e : Draw;  k : e ∈ {e | ∀ t < T1, mv e t = mv d t};  t : ℕ;  l : t ∈ range T1
  --> ⊢ e ∈ (fun x => uniform x t) ⁻¹' Like d t
  · rw [mem_range] at l
    --> l : t < T1
    refine (em _).imp_right fun n => ?_
    --> n : ¬t < T0
    rw [← causal h.1.1 (fun s u => k s (u.trans l)) _ (by omega), ← k t l]
    --> ⊢ (if … < cuta (trial.T e (K * t + 2)) then 0 else if … < cutb (trial.T e (K * t + 2)) then 1 else 2) = mv e t
    exact (if_neg n).symm
  --> ⊢ law.real (⋂ t ∈ range T1, (fun x => uniform x t) ⁻¹' Like d t) ≤ …
  rw [Measure.real, indep_uniform.measure_inter_preimage_eq_mul, ENNReal.toReal_prod, Nat.cast_sum, sum_div, ← sum_neg_distrib, exp_sum]
  --> ⊢ ∏ i ∈ range T1, (law ((fun d => uniform d i) ⁻¹' Like d i)).toReal ≤ ∏ x ∈ range T1, rexp (-(↑(info d x) / 4294967296))
  · gcongr; /-> i : ℕ;  a✝ : i ∈ range T1  ⊢ (law ((fun d => uniform d i) ⁻¹' Like d i)).toReal ≤ rexp (-(↑(info d i) / 4294967296)) -/ exact like_le h ..
  --> ⊢ ∀ i ∈ range T1, MeasurableSet (Like d i)
  exact fun _ _ => (measurable_from_nat (f := … (left out)

theorem sample (h : Facts) {b : ℝ} (b0 : 0 ≤ b) {P : Draw → Prop} (q : 1 / 8e9 ≤ law.real {d | P d}) (k : ∀ d, P d → b ≤ (trial d / 4294967296 - 24) / (NB * NB : ℕ)) : Lower b := by
  classical
  have n0 := h.1.2.2.2
  --> n0 : 0 < NB
  replace k (d : {d // P d}) := (le_div_iff₀ (by positivity)).1 (k d d.2)
  --> k : ∀ (d : { d // P d }), b * ↑(NB * NB) ≤ ↑(trial ↑d) / 4294967296 - 24
  let f (d : {d // P d}) (t : Fin T1) : Fin 3 := ⟨mv d t, by unfold mv move; /-> d : { d // P d };  t : Fin T1  ⊢ (have r := randint (↑d) (↑t) 65536; if ↑t < T0 then 2 else if r < cuta (trial.T (↑d) (K * ↑t + 2)) then 0 else if r < cutb (trial.T (↑d) (K * ↑t + 2)) then 1 else 2) < 3 -/ grind only⟩
  choose d e using fun m : Set.range f => m.2
  --> d : ↑(Set.range f) → { d // P d };  e : ∀ (m : ↑(Set.range f)), f (d m) = ↑m
  choose ρ r1 r2 r3 using fun m => trial_spec h (d := d m) fun e => (k (d m)).not_gt (lt_of_lt_of_le (b := 0) (by simp [e]) (by positivity))
  --> ρ : ↑(Set.range f) → Run NB T0 T1;  r1 : ∀ (m : ↑(Set.range f)), (ρ m).m = mv ↑(d m)
  --> r2 : ∀ (m : ↑(Set.range f)) (t : ℕ), (ρ m).P t = (↑(px (trial.T (↑(d m)) (K * t))), ↑(py (trial.T (↑(d m)) (K * t)))) ∧ (ρ m).Q t = (↑(qx (trial.T (↑(d m)) (K * t))), ↑(qy (trial.T (↑(d m)) (K * t))))
  --> r3 : ∀ (m : ↑(Set.range f)), trial ↑(d m) = ∑ t ∈ range T1, info (↑(d m)) t + 2977044470 * #(opts (ρ m))
  have c := Nat.card_le_card_of_injective (fun x : Σ m, (opts (ρ m)).powerset => (ρ x.1).tile fun y => (ρ x.1).Opt y → y ∈ x.2.1) (by
    --> ⊢ Function.Injective fun x => (ρ x.fst).tile fun y => (ρ x.fst).Opt y → y ∈ ↑x.snd
    rintro ⟨m, S, s⟩ ⟨m', S', s'⟩ g
    --> m : ↑(Set.range f);  S : Finset (ℕ × Bool);  s : S ∈ (opts (ρ m)).powerset;  m' : ↑(Set.range f)
    --> S' : Finset (ℕ × Bool);  s' : S' ∈ (opts (ρ m')).powerset
    --> g : (fun x => (ρ x.fst).tile fun y => (ρ x.fst).Opt y → y ∈ ↑x.snd) ⟨m, ⟨S, s⟩⟩ = (fun x => (ρ x.fst).tile fun y => (ρ x.fst).Opt y → y ∈ ↑x.snd) ⟨m', ⟨S', s'⟩⟩
    --> ⊢ ⟨m, ⟨S, s⟩⟩ = ⟨m', ⟨S', s'⟩⟩
    replace g : (ρ m).graph _ = (ρ m').graph _ := congrArg (·.1.1) g
    --> g : ((ρ m).graph fun y => (ρ ⟨m, ⟨S, s⟩⟩.fst).Opt y → y ∈ ↑⟨m, ⟨S, s⟩⟩.snd) = (ρ m').graph fun y => (ρ ⟨m', ⟨S', s'⟩⟩.fst).Opt y → y ∈ ↑⟨m', ⟨S', s'⟩⟩.snd
    have (t : ℕ) (l : t < T1) : mv (d m) t = mv (d m') t := by
      induction t using Nat.strong_induction_on with | _ t ih
      --> ih : ∀ m_1 < t, m_1 < T1 → mv (↑(d m)) m_1 = mv (↑(d m')) m_1
      rw [← r1, ← r1]
      --> ⊢ (ρ m).m t = (ρ m').m t
      refine Run.Fits.unique ⟨_, rfl⟩ ⟨_, g⟩ l ?_
      --> ⊢ (ρ m).P t = (ρ m').P t ∧ (ρ m).Q t = (ρ m').Q t
      simp only [r2, causal h.1.1 (fun s u => ih s u (u.trans l)) (K * t) (by omega), and_self]
    obtain rfl : m = m' := Subtype.ext (by rw [← e, ← e]; ext t; /-> t : Fin T1  ⊢ ↑(f (d m) t) = ↑(f (d m') t) -/ exact this t t.2)
    --> ⊢ ⟨m, ⟨S, s⟩⟩ = ⟨m, ⟨S', s'⟩⟩
    congr; ext x
    --> x : ℕ × Bool  ⊢ x ∈ S ↔ x ∈ S'
    by_cases o : x ∈ opts (ρ m)
    --> o : x ∈ opts (ρ m)
    · simp only [opts, mem_filter, mem_product, mem_range] at o
      --> o : (x.1 < T1 ∧ x.2 ∈ univ) ∧ (ρ m).Opt x
      simpa only [(ρ m).graph_iff _ ⟨o.1.1, o.2.1, o.2.2.imp_right (.imp_right (·.1))⟩, o.2, true_imp_iff, eq_iff_iff]
        using congrFun₂ g ((ρ m).src x) ((ρ m).tgt x)
    --> o : x ∉ opts (ρ m)
    exact iff_of_false (mt (mem_powerset.1 s ·) o) (mt (mem_powerset.1 s' ·) o))
  --> c : Nat.card ((m : ↑(Set.range f)) × ↥(opts (ρ m)).powerset) ≤ Nat.card (Tile NB)
  simp only [Nat.card_sigma, Nat.card_eq_finsetCard, card_powerset] at c
  --> c : ∑ x, 2 ^ #(opts (ρ x)) ≤ Nat.card (Tile NB)
  refine lower n0 (le_trans ?_ (Nat.cast_le.2 c))
  --> ⊢ rexp (b * (↑NB * ↑NB)) ≤ ↑(∑ x, 2 ^ #(opts (ρ x)))
  have p : 1 / 8e9 ≤ law.real (⋃ m, {e | ∀ t < T1, mv e t = mv (d m) t}) := q.trans (measureReal_mono (fun x p =>
    Set.mem_iUnion.2 ⟨⟨_, ⟨x, p⟩, rfl⟩, fun t l => congrArg Fin.val (congrFun (e ⟨_, ⟨x, p⟩, rfl⟩).symm ⟨t, l⟩)⟩) (measure_ne_top _ _))
  grw [measureReal_iUnion_fintype_le] at p
  --> p : 1 / 8e9 ≤ ∑ p, law.real {e | ∀ t < T1, mv e t = mv (↑(d p)) t}
  have : 1 ≤ exp 24 * (1 / 8e9) := by grw [← Nat.cast_ofNat, ← exp_one_pow, ← exp_one_gt_d9]; /-> ⊢ 1 ≤ 2.7182818283 ^ 24 * (1 / 8e9) -/ norm_num
  grw [p] at this
  --> this : 1 ≤ rexp 24 * ∑ p, law.real {e | ∀ t < T1, mv e t = mv (↑(d p)) t}
  refine (le_mul_of_one_le_right (exp_nonneg _) this).trans ?_
  --> ⊢ rexp (b * (↑NB * ↑NB)) * (rexp 24 * ∑ p, law.real {e | ∀ t < T1, mv e t = mv (↑(d p)) t}) ≤ ↑(∑ x, 2 ^ #(opts (ρ x)))
  rw [mul_sum, mul_sum, Nat.cast_sum]
  --> ⊢ ∑ i, rexp (b * (↑NB * ↑NB)) * (rexp 24 * law.real {e | ∀ t < T1, mv e t = mv (↑(d i)) t}) ≤ ∑ x, ↑(2 ^ #(opts (ρ x)))
  gcongr with m
  --> m : ↑(Set.range f);  a✝ : m ∈ univ
  --> ⊢ rexp (b * (↑NB * ↑NB)) * (rexp 24 * law.real {e | ∀ t < T1, mv e t = mv (↑(d m)) t}) ≤ ↑(2 ^ #(opts (ρ m)))
  grw [moves_le h, ← exp_add, ← exp_add, ← le_log_iff_exp_le (by positivity), Nat.cast_pow, log_pow, Nat.cast_ofNat, ← log_two_gt_d9]
  --> ⊢ b * (↑NB * ↑NB) + (24 + -(↑(∑ t ∈ range T1, info (↑(d m)) t) / 4294967296)) ≤ ↑(#(opts (ρ m))) * 0.6931471803
  have := k (d m)
  --> this : b * ↑(NB * NB) ≤ ↑(trial ↑(d m)) / 4294967296 - 24
  rw [r3] at this
  --> this : b * ↑(NB * NB) ≤ ↑(∑ t ∈ range T1, info (↑(d m)) t + 2977044470 * #(opts (ρ m))) / 4294967296 - 24
  push_cast at this ⊢
  --> this : b * (↑NB * ↑NB) ≤ (∑ x ∈ range T1, ↑(info (↑(d m)) x) + 2977044470 * ↑(#(opts (ρ m)))) / 4294967296 - 24
  --> ⊢ b * (↑NB * ↑NB) + (24 + -((∑ x ∈ range T1, ↑(info (↑(d m)) x)) / 4294967296)) ≤ ↑(#(opts (ρ m))) * 0.6931471803
  linarith [(#(opts (ρ m))).cast_nonneg (α := ℝ)]

theorem best (h : Facts) {b : ℝ} (b0 : 0 ≤ b) (k : ∀ d, Passes d → ∃ i ∈ range 8, b ≤ (trial (part d i) / 4294967296 - 24) / (NB * NB : ℕ)) : Lower b := by
  refine sample h b0 ?_ fun _ => id
  --> ⊢ 1 / 8e9 ≤ law.real {d | b ≤ (↑(trial d) / 4294967296 - 24) / ↑(NB * NB)}
  set S := {d | b ≤ (trial d / 4294967296 - 24) / (NB * NB : ℕ)}
  --> ⊢ 1 / 8e9 ≤ law.real S
  have p := h.2.2.1.le.trans (measureReal_mono (s₂ := ⋃ i ∈ range 8, (part · i) ⁻¹' S) (fun d p => (k d p).elim fun _ h => Set.mem_iUnion₂_of_mem h.1 h.2) (measure_ne_top _ _))
  --> p : 1 / 10 ^ 9 ≤ law.real (⋃ i ∈ range 8, (fun x => part x i) ⁻¹' S)
  grw [measureReal_biUnion_finset_le, sum_le_card_nsmul _ (fun i => law.real ((part · i) ⁻¹' S)) (law.real S) fun i _ => ENNReal.toReal_mono (measure_ne_top _ _) ((law_part i).measure_preimage_le S)] at p
  --> p : 1 / 10 ^ 9 ≤ #(range 8) • law.real S
  norm_num at p ⊢; /-> p : 1 / 1000000000 ≤ 8 * law.real S  ⊢ 1 / 8000000000 ≤ law.real S -/ linarith

end Lo

theorem main : Facts → Lower (3.267266) :=
  fun h => Lo.best h (by norm_num) fun _ p => (Finset.exists_ne_zero_of_sum_ne_zero p.1.ne').imp fun _ h => ⟨h.1, (ite_ne_right_iff.1 h.2).1.2⟩

end
```

## Numerical facts for the upper bound

The proof assumes some finite numerical facts, as the proposition `Facts`, with their definitions in the namespace `Numerics`. They were checked in ball arithmetic by a generated program, which isn't shown.

Some assertions are random. `Passes d` says that those hold for a draw `d` of independent uniform numbers, whose law is `Chance.law`. Of them, `Facts` says only that they hold with probability above 10⁻⁹.

## Proof for the upper bound

What is the same as in the lower bound's proof, or nearly so, is left out.

```lean
-- Left out here: 214 repetitive declarations (Pt, dt, Mv, …, crude).
section
namespace Up
open Numerics List

def btF : ℕ → ℕ → List Bool
  | 0, _ => []
  | f + 1, x => if x ≤ 1 then [] else decide (x % 2 = 1) :: btF f (x / 2)

def bt (x : ℕ) := btF x x

theorem btF_eq (f g x) (h : x ≤ f) (k : x ≤ g) : btF f x = btF g x := by
  induction f generalizing g x <;> cases g <;> grind [btF]

theorem bt_eq (x) : bt x = if x ≤ 1 then [] else decide (x % 2 = 1) :: bt (x / 2) := by
  rw [bt, btF_eq x (x + 1), btF, btF_eq x (x / 2), bt] <;> omega

@[simp] theorem bt_one : bt 1 = [] := rfl

theorem bt_cat {p k} (s) (h : p / pw k = 1) : bt (cat p k s) = bt p ++ bt s := by
  unfold cat pw at *
  --> h : p / 2 ^ k = 1  ⊢ bt (p + 2 ^ k * (s - 1)) = bt p ++ bt s
  induction k generalizing p with
  | zero =>
    --> h : p / 2 ^ 0 = 1  ⊢ bt (p + 2 ^ 0 * (s - 1)) = bt p ++ bt s
    obtain rfl : p = 1 := by simpa using h
    --> ⊢ bt (1 + 2 ^ 0 * (s - 1)) = bt 1 ++ bt s
    cases s
    --> ⊢ bt (1 + 2 ^ 0 * (0 - 1)) = bt 1 ++ bt 0
    · rfl
    --> ⊢ bt (1 + 2 ^ 0 * (n✝ + 1 - 1)) = bt 1 ++ bt (n✝ + 1)
    · simp [add_comm]
  | succ k ih =>
    --> ih : ∀ {p : ℕ}, p / 2 ^ k = 1 → bt (p + 2 ^ k * (s - 1)) = bt p ++ bt s;  h : p / 2 ^ (k + 1) = 1
    --> ⊢ bt (p + 2 ^ (k + 1) * (s - 1)) = bt p ++ bt s
    rw [pow_succ', ← Nat.div_div_eq_div_mul] at h
    --> h : p / 2 / 2 ^ k = 1
    have : p / 2 ≠ 0 := fun e => by simp [e] at h
    rw [bt_eq, bt_eq p, pow_succ', mul_assoc, if_neg (by omega), if_neg (by omega), cons_append, ← ih h]
    --> ⊢ decide ((p + 2 * (2 ^ k * (s - 1))) % 2 = 1) :: bt ((p + 2 * (2 ^ k * (s - 1))) / 2) = decide (p % 2 = 1) :: bt (p / 2 + 2 ^ k * (s - 1))
    simp [Nat.add_mul_div_left]

/-- `x` is a prefix of `z` followed by zeros. -/
def Mt : List Bool → List Bool → Prop
  | [], _ => True
  | b :: x, z => z.headD false = b ∧ Mt x z.tail

theorem mt_append (x y z) : Mt (x ++ y) z ↔ Mt x z ∧ Mt y (z.drop x.length) := by
  induction x generalizing z <;> simp [Mt, and_assoc, *]

theorem mt_cancel (p x z) : Mt (p ++ x) (p ++ z) ↔ Mt x z := by induction p <;> simp [Mt, *]

theorem mt_self (p z) : Mt p (p ++ z) := by induction p <;> simp [Mt, *]

theorem Mt.comp {x y z} (h : Mt x z) (k : Mt y z) : x <+: y ∨ y <+: x := by
  induction x generalizing y z <;> cases y <;> grind [Mt]

theorem clash_spec {s t f z} (h : clash s t f = 1) (a : 0 < s ∧ Mt (bt s) z) (b : 0 < t ∧ Mt (bt t) z) : False := by
  fun_induction clash s t f generalizing z <;> rw [bt_eq] at a b <;> grind [Mt]

def Sy.ix (s : Sy) : ℕ := s.ctorIdx
noncomputable def code (q : ℕ) (s : Sy) := bt (cd (12 * q + s.ix))
abbrev Can (q : ℕ) (s : Sy) := 0 < cd (12 * q + s.ix)

theorem ix_lt : ∀ s : Sy, s.ix < 11 := by decide
theorem ix_lt' (s : Sy) : s.ix < 12 := (ix_lt s).trans (by decide)
theorem ix_ofNat : ∀ i < 11, (Sy.ofNat i).ix = i := by decide
theorem can_on : ∀ s t : Sy, Can 11 s ∧ (s.on t → Can s.ix t) := by decide +kernel
theorem code_ok : ∀ q < 12, ∀ s, Can q s → cd (12 * q + s.ix) / pw (ck (12 * q + s.ix)) = 1 ∧
    ∀ t, Can q t → code q s <+: code q t → s = t := by decide +kernel

noncomputable def bits (q : ℕ) : List Sy → List Bool | [] => [] | s :: w => code q s ++ bits s.ix w
def Val (q : ℕ) : List Sy → Prop | [] => True | s :: w => Can q s ∧ Val s.ix w
def lastq (q : ℕ) : List Sy → ℕ | [] => q | s :: w => lastq s.ix w

theorem bits_append (q p r) : bits q (p ++ r) = bits q p ++ bits (lastq q p) r := by
  induction p generalizing q <;> simp [bits, lastq, *]

theorem decode1 {q s t x w} (hq : q < 12) (a : Can q s) (b : Can q t) (h : Mt (code q s ++ x) (bits q (t :: w))) :
    s = t ∧ Mt x (bits t.ix w) := by
  obtain rfl : s = t := (((mt_append ..).1 h).1.comp (mt_self ..)).elim ((code_ok q hq s a).2 t b)
    fun h => ((code_ok q hq t b).2 s a h).symm
  --> ⊢ s = s ∧ Mt x (bits s.ix w)
  exact ⟨rfl, (mt_cancel ..).1 h⟩

theorem decode {q p w x} (hq : q < 12) (a : Val q p) (b : Val q w) (l : p.length ≤ w.length)
    (h : Mt (bits q p ++ x) (bits q w)) : ∃ r, w = p ++ r := by
  induction p generalizing q w with
  --> a : Val q [];  l : [].length ≤ w.length;  h : Mt (bits q [] ++ x) (bits q w)  ⊢ ∃ r, w = [] ++ r
  | nil => simp
  | cons s p ih =>
    --> s : Sy
    --> ih : ∀ {q : ℕ} {w : List Sy}, q < 12 → Val q p → Val q w → p.length ≤ w.length → Mt (bits q p ++ x) (bits q w) → ∃ r, w = p ++ r
    --> a : Val q (s :: p);  l : (s :: p).length ≤ w.length;  h : Mt (bits q (s :: p) ++ x) (bits q w)
    --> ⊢ ∃ r, w = s :: p ++ r
    obtain _ | ⟨t, w⟩ := w
    --> b : Val q [];  l : (s :: p).length ≤ [].length;  h : Mt (bits q (s :: p) ++ x) (bits q [])
    --> ⊢ ∃ r, [] = s :: p ++ r
    · simp at l
    --> t : Sy;  b : Val q (t :: w);  l : (s :: p).length ≤ (t :: w).length
    --> h : Mt (bits q (s :: p) ++ x) (bits q (t :: w))  ⊢ ∃ r, t :: w = s :: p ++ r
    rw [bits, append_assoc] at h
    --> h : Mt (code q s ++ (bits s.ix p ++ x)) (bits q (t :: w))
    obtain ⟨rfl, h⟩ := decode1 hq a.1 b.1 h
    --> b : Val q (s :: w);  l : (s :: p).length ≤ (s :: w).length
    --> h✝ : Mt (code q s ++ (bits s.ix p ++ x)) (bits q (s :: w));  h : Mt (bits s.ix p ++ x) (bits s.ix w)
    --> ⊢ ∃ r, s :: w = s :: p ++ r
    simpa using ih (ix_lt' s) a.2 b.2 (by simpa using l) h

theorem val_base : Val 11 base := by
  have : ∀ n, Val Sy.V.ix (replicate n .V) := fun n => n.rec trivial fun _ h => ⟨(can_on .V .V).2 (by decide), h⟩
  exact ⟨(can_on .V .V).1, this 99⟩

theorem Rep.val {w a l} (h : Rep w a l) : Val 11 w := by
  have {s : Sy} {w} (h : s.on (top w)) (v : Val 11 w) : Val 11 (s :: w) := by
    cases w
    --> h : s.on (top []);  v : Val 11 []  ⊢ Val 11 [s]
    exacts [⟨(can_on s s).1, v⟩, ⟨(can_on s s).1, (can_on ..).2 h, v.2⟩]
  induction h with
  --> ⊢ Val 11 Up.base
  | base => exact val_base
  | _ => apply this <;> assumption

def Mo (s : Sy) (a b : List Bool) : Prop := match s with
  | .T | .H => a = false :: b | .V | .W => a = true :: b | .G | .g => b = true :: a
  | .t | .h | .P => b = false :: a | .Q => a = b | .A => a = b ∧ a.headD false = true

def Ad : List Sy → List Bool → Prop | [], _ => True | s :: w, a => ∃ b, Ad w b ∧ Mo s a b

theorem Rep.ad {w a l} (h : Rep w a l) : Ad w (a ++ replicate 100 true) := by
  have : ∀ n, Ad (replicate n .V) (replicate n true) := fun n => by
    --> n : ℕ  ⊢ Ad (replicate n Sy.V) (replicate n true)
    induction n
    --> ⊢ Ad (replicate 0 Sy.V) (replicate 0 true)
    exacts [trivial, ⟨_, ‹_›, rfl⟩]
  specialize this 100
  --> this : Ad (replicate 100 Sy.V) (replicate 100 true)
  generalize replicate 100 true = z at *
  --> z : List Bool;  this : Ad (replicate 100 Sy.V) z  ⊢ Ad w (a ++ z)
  induction h with
  --> ⊢ Ad Up.base ([] ++ z)
  | base => exact this
  --> s : Sy;  a✝² : Rep w✝ a✝³ l✝;  h : s = Sy.Q ∨ s = Sy.A ∧ a✝³.head? = some true;  a✝¹ : s.on (top w✝)
  --> a✝ : 0 < lo a✝³;  ih : Ad w✝ (a✝³ ++ z)  ⊢ Ad (s :: w✝) (a✝³ ++ z)
  | U s _ h _ _ ih => exact ⟨_, ih, by rcases h with rfl | ⟨rfl, h⟩ <;> simp [Mo, *]⟩
  | _ => exact ⟨_, ‹_›, by grind [Mo]⟩

theorem comb_spec {s : Sy} {t a b} (h : 0 < t ∧ Mt (bt t) b) (m : Mo s a b) :
    0 < comb s.ix t ∧ Mt (bt (comb s.ix t)) a := by
  have := bt_eq t; have := bt_eq (2 * t); have := bt_eq (2 * t + 1); have : bt 3 = [true] := rfl
  have := bt_one
  --> this : bt 1 = []
  cases s <;> simp only [Mo] at m <;> simp [comb, Sy.ix, h.1.ne'] <;> grind [Mt]

theorem th_spec {q w a} (x f) (hq : q < 12) (v : Val q w) (d : Ad w a) (l : f ≤ w.length) (h : Mt (bt x) (bits q w)) :
    0 < th q x f ∧ Mt (bt (th q x f)) a := by
  induction w generalizing q a x f with
  --> v : Val q [];  d : Ad [] a;  l : f ≤ [].length;  h : Mt (bt x) (bits q [])
  | nil => rw [th]; simp_all [Mt]
  | cons t w ih =>
    --> t : Sy
    --> ih : ∀ {q : ℕ} {a : List Bool} (x f : ℕ), q < 12 → Val q w → Ad w a → f ≤ w.length → Mt (bt x) (bits q w) → 0 < th q x f ∧ Mt (bt (th q x f)) a
    --> v : Val q (t :: w);  d : Ad (t :: w) a;  l : f ≤ (t :: w).length;  h : Mt (bt x) (bits q (t :: w))
    rw [th]; generalize x / pw _ = z; generalize sym q x = s
    --> z s : ℕ
    --> ⊢ (0 < if 0 < f ∧ s < 11 ∧ 0 < cd (12 * q + s) ∧ cat (cd (12 * q + s)) (ck (12 * q + s)) z = x then comb s (th s z (f - 1)) else 1) ∧ Mt (bt (if 0 < f ∧ s < 11 ∧ 0 < cd (12 * q + s) ∧ cat (cd (12 * q + s)) (ck (12 * q + s)) z = x then comb s (th s z (f - 1)) else 1)) a
    split_ifs with c
    swap; /-> c : ¬(0 < f ∧ s < 11 ∧ 0 < cd (12 * q + s) ∧ cat (cd (12 * q + s)) (ck (12 * q + s)) z = x)  ⊢ 0 < 1 ∧ Mt (bt 1) a -/ simp [Mt]
    --> c : 0 < f ∧ s < 11 ∧ 0 < cd (12 * q + s) ∧ cat (cd (12 * q + s)) (ck (12 * q + s)) z = x
    --> ⊢ 0 < comb s (th s z (f - 1)) ∧ Mt (bt (comb s (th s z (f - 1)))) a
    obtain ⟨-, c1, c2, rfl⟩ := c
    --> c1 : s < 11;  c2 : 0 < cd (12 * q + s)
    --> h : Mt (bt (cat (cd (12 * q + s)) (ck (12 * q + s)) z)) (bits q (t :: w))
    obtain ⟨s, rfl⟩ : ∃ u : Sy, u.ix = s := ⟨_, ix_ofNat s c1⟩
    --> ⊢ 0 < comb s.ix (th s.ix z (f - 1)) ∧ Mt (bt (comb s.ix (th s.ix z (f - 1)))) a
    rw [bt_cat _ (code_ok q hq s c2).1] at h
    --> h : Mt (bt (cd (12 * q + s.ix)) ++ bt z) (bits q (t :: w))
    obtain ⟨rfl, h⟩ := decode1 hq c2 v.1 h
    --> v : Val q (s :: w);  d : Ad (s :: w) a;  l : f ≤ (s :: w).length
    --> h✝ : Mt (bt (cd (12 * q + s.ix)) ++ bt z) (bits q (s :: w));  h : Mt (bt z) (bits s.ix w)
    obtain ⟨b, d, m⟩ := d
    --> b : List Bool;  d : Ad w b;  m : Mo s a b
    exact comb_spec (ih _ _ (ix_lt' s) v.2 d (by simpa using l) h) m

open Classical in
noncomputable def ind (x : List Bool) (w : List Sy) : ℤ := if Mt x (bits 11 w) then 1 else 0

@[simp] theorem ind_nil (w) : ind [] w = 1 := by simp [ind, Mt]
theorem ind_01 (x w) : ind x w = 0 ∨ ind x w = 1 := by unfold ind; /-> ⊢ (if Mt x (bits 11 w) then 1 else 0) = 0 ∨ (if Mt x (bits 11 w) then 1 else 0) = 1 -/ split <;> simp
theorem ind_nonneg (x w) : 0 ≤ ind x w := by have := ind_01 x w; /-> this : ind x w = 0 ∨ ind x w = 1 -/ omega
theorem ind_mono (x y w) : ind (x ++ y) w ≤ ind x w := by grind [ind, mt_append]
theorem ind_add (x w) : ind (x ++ [false]) w + ind (x ++ [true]) w = ind x w := by
  unfold ind; /-> ⊢ ((if Mt (x ++ [false]) (bits 11 w) then 1 else 0) + if Mt (x ++ [true]) (bits 11 w) then 1 else 0) = if Mt x (bits 11 w) then 1 else 0 -/ split_ifs <;> simp_all [mt_append, Mt]

theorem Good.null {v w x y} (g : Good v w) (h : clash (th 11 x 99) (th 11 y 99) 99 = 1) :
    ind (bt x) v * ind (bt y) w = 0 := by
  obtain ⟨a, l, r, p, q⟩ := g
  --> a : List Bool;  l r : List ℚ;  p : Rep v a l;  q : Rep w a r
  have := th_spec x 99 (by decide) p.val p.ad (le_trans (by decide) p.len)
  --> this : Mt (bt x) (bits 11 v) → 0 < th 11 x 99 ∧ Mt (bt (th 11 x 99)) (a ++ replicate 100 true)
  have := fun a b => clash_spec h (this a) (th_spec y 99 (by decide) q.val q.ad (le_trans (by decide) q.len) b)
  --> this : Mt (bt x) (bits 11 v) → Mt (bt y) (bits 11 w) → False
  grind only [ind]

theorem ind_clash {s : Sy} {x} (h : clash x (cd (132 + s.ix)) 9 = 1) (hx : 0 < x) (u w) : ind (bt x ++ u) (s :: w) = 0 :=
  if_neg fun m => clash_spec h ⟨hx, ((mt_append ..).1 m).1⟩ ⟨(can_on s s).1, mt_self ..⟩

def syms : List Sy := [.G, .g, .t, .h, .T, .H, .V, .W]

def mv (push pop : Sy → Bool) : List Sy → Option (List Sy)
  | [] => none
  | s :: r => if pop s then some r else (syms.find? fun x => push x && x.on s).map (· :: s :: r)

def mvd (b : Bool) := mv (·.dn b) (·.up b)
def mvu (b : Bool) := mv (·.up b) (·.dn b)

def under (f : Sy → List Sy → Option (List Sy)) : List Sy → Option (List Sy)
  | [] => none
  | s :: r => if s.Hs then (under f r).bind (mvd false) else if s.hs then (under f r).bind (mvu false) else f s r

def Kd.app : Kd → List Sy → Option (List Sy)
  | mv b => mvd b
  | ins v => under fun s r => some (if v = .P then .T :: .P :: s :: r else v :: s :: r)

def Kd.undo : Kd → List Sy → Option (List Sy)
  | mv b => mvu b
  | ins _ => under fun s r => if s = .P then mvu false r else some r

def Loc (f : List Sy → Option (List Sy)) := ∀ p q r, f p = some q → f (p ++ r) = some (q ++ r)

theorem loc_mv (a b) : Loc (mv a b) := by
  rintro (_ | _) q r <;> simp [mv]; /-> head✝ : Sy;  tail✝ q r : List Sy  ⊢ (if b head✝ = true then some tail✝ else Option.map (fun x => x :: head✝ :: tail✝) (find? (fun x => a x && decide (x.on head✝)) syms)) = some q → (if b head✝ = true then some (tail✝ ++ r) else Option.map (fun x => x :: head✝ :: (tail✝ ++ r)) (find? (fun x => a x && decide (x.on head✝)) syms)) = some (q ++ r) -/ aesop

theorem loc_under {f} (h : ∀ s, Loc (f s)) : Loc (under f) := by
  intro p q r
  --> p q r : List Sy  ⊢ under f p = some q → under f (p ++ r) = some (q ++ r)
  induction p generalizing q with
  --> ⊢ under f [] = some q → under f ([] ++ r) = some (q ++ r)
  | nil => simp [under]
  | cons s p ih =>
    --> s : Sy;  ih : ∀ (q : List Sy), under f p = some q → under f (p ++ r) = some (q ++ r)
    --> ⊢ under f (s :: p) = some q → under f (s :: p ++ r) = some (q ++ r)
    simp only [under, cons_append]
    --> ⊢ (if s.Hs then (under f p).bind (mvd false) else if s.hs then (under f p).bind (mvu false) else f s p) = some q → (if s.Hs then (under f (p ++ r)).bind (mvd false) else if s.hs then (under f (p ++ r)).bind (mvu false) else f s (p ++ r)) = some (q ++ r)
    split_ifs <;> simp -failIfUnchanged only [Option.bind_eq_some_iff]
    --> h✝ : s.Hs
    --> ⊢ (∃ a, under f p = some a ∧ mvd false a = some q) → ∃ a, under f (p ++ r) = some a ∧ mvd false a = some (q ++ r)
    iterate 2 exact fun ⟨a, e, k⟩ => ⟨_, ih a e, loc_mv _ _ _ _ _ k⟩
    --> h✝¹ : ¬s.Hs;  h✝ : ¬s.hs  ⊢ f s p = some q → f s (p ++ r) = some (q ++ r)
    exact h _ _ _ _

theorem Kd.loc (k : Kd) : Loc k.app ∧ Loc k.undo := by
  cases k
  --> b✝ : Bool  ⊢ Loc (mv b✝).app ∧ Loc (mv b✝).undo
  · exact ⟨loc_mv _ _, loc_mv _ _⟩
  --> v✝ : Sy  ⊢ Loc (ins v✝).app ∧ Loc (ins v✝).undo
  refine ⟨loc_under fun s p q r => by grind, loc_under fun s p q r => ?_⟩
  --> s : Sy;  p q r : List Sy
  --> ⊢ (if s = Sy.P then mvu false p else some p) = some q → (if s = Sy.P then mvu false (p ++ r) else some (p ++ r)) = some (q ++ r)
  split
  --> h✝ : s = Sy.P  ⊢ mvu false p = some q → mvu false (p ++ r) = some (q ++ r)
  exacts [loc_mv _ _ _ _ _, by grind]

theorem mv_push : ∀ b (x s : Sy), x.on s → (x.dn b → mvd b [s] = some [x, s] ∧ mvu b [x, s] = some [s]) ∧
    (x.up b → mvd b [x, s] = some [s] ∧ mvu b [s] = some [x, s]) := by decide +kernel

theorem Fw.ne {k w w'} (h : Fw k w w') : (∃ s r, w = s :: r) ∧ ∃ s r, w' = s :: r := by cases h <;> simp

theorem Fw.app {k w w'} (h : Fw k w w') : k.app w = some w' ∧ k.undo w' = some w := by
  have L {k : Kd} (p q r) (h : k.app p = some q ∧ k.undo q = some p) := h.imp (k.loc.1 p q r) (k.loc.2 q p r)
  --> L : ∀ {k : Kd} (p q r : List Sy), k.app p = some q ∧ k.undo q = some p → k.app (p ++ r) = some (q ++ r) ∧ k.undo (q ++ r) = some (p ++ r)
  induction h with
  --> b✝ : Bool;  s✝ x : Sy;  a : Sy.dn b✝ x;  b : x.on s✝
  --> ⊢ (Kd.mv b✝).app (s✝ :: r✝) = some (x :: s✝ :: r✝) ∧ (Kd.mv b✝).undo (x :: s✝ :: r✝) = some (s✝ :: r✝)
  | push x a b => exact L (k := .mv _) _ _ _ ((mv_push _ _ _ b).1 a)
  --> b✝ : Bool;  s✝ x : Sy;  a : Sy.up b✝ x;  b : x.on s✝
  --> ⊢ (Kd.mv b✝).app (x :: s✝ :: r✝) = some (s✝ :: r✝) ∧ (Kd.mv b✝).undo (s✝ :: r✝) = some (x :: s✝ :: r✝)
  | pop x a b => exact L (k := .mv _) _ _ _ ((mv_push _ _ _ b).2 a)
  --> s : Sy;  r : List Sy;  x : Sy;  a : x = Sy.Q ∨ x = Sy.A;  b : x.on s
  --> ⊢ (Kd.ins x).app (s :: r) = some (x :: s :: r) ∧ (Kd.ins x).undo (x :: s :: r) = some (s :: r)
  | @U s r x a b => exact L [s] [x, s] r (by revert x s; /-> ⊢ ∀ {s : Sy} (x : Sy), x = Sy.Q ∨ x = Sy.A → x.on s → (Kd.ins x).app [s] = some [x, s] ∧ (Kd.ins x).undo [x, s] = some [s] -/ decide +kernel)
  --> s : Sy;  r : List Sy;  a : Sy.P.on s
  --> ⊢ (Kd.ins Sy.P).app (s :: r) = some (Sy.T :: Sy.P :: s :: r) ∧ (Kd.ins Sy.P).undo (Sy.T :: Sy.P :: s :: r) = some (s :: r)
  | @T s r a => exact L [s] [.T, .P, s] r (by revert s; /-> ⊢ ∀ {s : Sy}, Sy.P.on s → (Kd.ins Sy.P).app [s] = some [Sy.T, Sy.P, s] ∧ (Kd.ins Sy.P).undo [Sy.T, Sy.P, s] = some [s] -/ decide +kernel)
  --> s : Sy;  r : List Sy;  x : Sy;  a : Sy.P.on s;  b : x.hs;  c : x.on s
  --> ⊢ (Kd.ins Sy.P).app (x :: s :: r) = some (Sy.P :: s :: r) ∧ (Kd.ins Sy.P).undo (Sy.P :: s :: r) = some (x :: s :: r)
  | @P s r x a b c => exact L [x, s] [.P, s] r (by revert x s; /-> ⊢ ∀ {s : Sy} (x : Sy), Sy.P.on s → x.hs → x.on s → (Kd.ins Sy.P).app [x, s] = some [Sy.P, s] ∧ (Kd.ins Sy.P).undo [Sy.P, s] = some [x, s] -/ decide +kernel)
  | run x x' f a b c ih =>
    --> v✝ x x' : Sy;  f : Fw (Kd.ins v✝) w✝ w'✝;  a : x.Hs ∧ x' = Sy.T ∨ x.hs ∧ x' = Sy.t;  b : x.on (top w✝)
    --> c : x'.on (top w'✝);  ih : (Kd.ins v✝).app w✝ = some w'✝ ∧ (Kd.ins v✝).undo w'✝ = some w✝
    --> ⊢ (Kd.ins v✝).app (x :: w✝) = some (x' :: w'✝) ∧ (Kd.ins v✝).undo (x' :: w'✝) = some (x :: w✝)
    obtain ⟨⟨s, r, rfl⟩, s', r', rfl⟩ := f.ne
    --> s : Sy;  r : List Sy;  b : x.on (top (s :: r));  s' : Sy;  r' : List Sy;  c : x'.on (top (s' :: r'))
    --> f : Fw (Kd.ins v✝) (s :: r) (s' :: r')
    --> ih : (Kd.ins v✝).app (s :: r) = some (s' :: r') ∧ (Kd.ins v✝).undo (s' :: r') = some (s :: r)
    --> ⊢ (Kd.ins v✝).app (x :: s :: r) = some (x' :: s' :: r') ∧ (Kd.ins v✝).undo (x' :: s' :: r') = some (x :: s :: r)
    have := fun h => L (k := .mv false) _ _ r ((mv_push _ _ _ b).1 h)
    --> this : Sy.dn false x → (Kd.mv false).app ([top (s :: r)] ++ r) = some ([x, top (s :: r)] ++ r) ∧ (Kd.mv false).undo ([x, top (s :: r)] ++ r) = some ([top (s :: r)] ++ r)
    have := fun h => L (k := .mv false) _ _ r ((mv_push _ _ _ b).2 h)
    --> this : Sy.up false x → (Kd.mv false).app ([x, top (s :: r)] ++ r) = some ([top (s :: r)] ++ r) ∧ (Kd.mv false).undo ([top (s :: r)] ++ r) = some ([x, top (s :: r)] ++ r)
    have := fun h => L (k := .mv false) _ _ r' ((mv_push _ _ _ c).1 h)
    --> this : Sy.dn false x' → (Kd.mv false).app ([top (s' :: r')] ++ r') = some ([x', top (s' :: r')] ++ r') ∧ (Kd.mv false).undo ([x', top (s' :: r')] ++ r') = some ([top (s' :: r')] ++ r')
    have := fun h => L (k := .mv false) _ _ r' ((mv_push _ _ _ c).2 h)
    --> this : Sy.up false x' → (Kd.mv false).app ([x', top (s' :: r')] ++ r') = some ([top (s' :: r')] ++ r') ∧ (Kd.mv false).undo ([top (s' :: r')] ++ r') = some ([x', top (s' :: r')] ++ r')
    clear L
    simp only [Kd.app, Kd.undo] at *
    --> ih : under (fun s r => some (if v✝ = Sy.P then Sy.T :: Sy.P :: s :: r else v✝ :: s :: r)) (s :: r) = some (s' :: r') ∧ under (fun s r => if s = Sy.P then mvu false r else some r) (s' :: r') = some (s :: r)
    --> this✝² : Sy.dn false x → mvd false ([top (s :: r)] ++ r) = some ([x, top (s :: r)] ++ r) ∧ mvu false ([x, top (s :: r)] ++ r) = some ([top (s :: r)] ++ r)
    --> this✝¹ : Sy.up false x → mvd false ([x, top (s :: r)] ++ r) = some ([top (s :: r)] ++ r) ∧ mvu false ([top (s :: r)] ++ r) = some ([x, top (s :: r)] ++ r)
    --> this✝ : Sy.dn false x' → mvd false ([top (s' :: r')] ++ r') = some ([x', top (s' :: r')] ++ r') ∧ mvu false ([x', top (s' :: r')] ++ r') = some ([top (s' :: r')] ++ r')
    --> this : Sy.up false x' → mvd false ([x', top (s' :: r')] ++ r') = some ([top (s' :: r')] ++ r') ∧ mvu false ([top (s' :: r')] ++ r') = some ([x', top (s' :: r')] ++ r')
    --> ⊢ under (fun s r => some (if v✝ = Sy.P then Sy.T :: Sy.P :: s :: r else v✝ :: s :: r)) (x :: s :: r) = some (x' :: s' :: r') ∧ under (fun s r => if s = Sy.P then mvu false r else some r) (x' :: s' :: r') = some (x :: s :: r)
    rw [under, ih.1, under, ih.2]
    --> ⊢ (if x.Hs then (some (s' :: r')).bind (mvd false) else if x.hs then (some (s' :: r')).bind (mvu false) else some (if v✝ = Sy.P then Sy.T :: Sy.P :: x :: s :: r else v✝ :: x :: s :: r)) = some (x' :: s' :: r') ∧ (if x'.Hs then (some (s :: r)).bind (mvd false) else if x'.hs then (some (s :: r)).bind (mvu false) else if x' = Sy.P then mvu false (s' :: r') else some (s' :: r')) = some (x :: s :: r)
    rcases a with ⟨rfl | rfl, rfl⟩ | ⟨rfl | rfl, rfl⟩ <;> simp_all [Sy.dn, Sy.up, Sy.Hs, Sy.hs]

/-- The packed word `n` is `p`, unless something failed. -/
def Enc (n : ℕ) (s : Sy) (p : List Sy) (len : ℕ) :=
  n < 16 ∨ ∃ t r, p = t :: r ∧ n % 16 = t.ix ∧ bt (n / 16) = bits t.ix r ∧ Val t.ix r ∧ lastq t.ix r = s.ix ∧ r.length < len

theorem Enc.push {n s p len a} (h : Enc n s p len) (ha : a < 12) : push a n = 0 ∨
    push a n % 16 = a ∧ bt (push a n / 16) = bits a p ∧ Val a p ∧ lastq a p = s.ix ∧ p.length < len + 1 := by
  unfold Numerics.push
  --> ⊢ (if 16 ≤ n ∧ 0 < cd (12 * a + n % 16) then 16 * cat (cd (12 * a + n % 16)) (ck (12 * a + n % 16)) (n / 16) + a else 0) = 0 ∨ (if 16 ≤ n ∧ 0 < cd (12 * a + n % 16) then 16 * cat (cd (12 * a + n % 16)) (ck (12 * a + n % 16)) (n / 16) + a else 0) % 16 = a ∧ bt ((if 16 ≤ n ∧ 0 < cd (12 * a + n % 16) then 16 * cat (cd (12 * a + n % 16)) (ck (12 * a + n % 16)) (n / 16) + a else 0) / 16) = bits a p ∧ …
  split_ifs with c
  swap; /-> c : ¬(16 ≤ n ∧ 0 < cd (12 * a + n % 16))  ⊢ 0 = 0 ∨ 0 % 16 = a ∧ bt (0 / 16) = bits a p ∧ Val a p ∧ lastq a p = s.ix ∧ p.length < len + 1 -/ simp
  --> c : 16 ≤ n ∧ 0 < cd (12 * a + n % 16)  ⊢ … = 0 ∨ (… + a) % 16 = a ∧ bt ((… + a) / 16) = bits a p ∧ …
  obtain ⟨t, r, rfl, e, b, v, l, k⟩ := h.resolve_left (by omega)
  --> t : Sy;  r : List Sy;  h : Enc n s (t :: r) len;  e : n % 16 = t.ix;  b : bt (n / 16) = bits t.ix r
  --> v : Val t.ix r;  l : lastq t.ix r = s.ix;  k : r.length < len
  --> ⊢ … ∨ … ∧ … = bits a (t :: r) ∧ Val a (t :: r) ∧ lastq a (t :: r) = s.ix ∧ (t :: r).length < len + 1
  rw [e] at c ⊢
  --> c : 16 ≤ n ∧ 0 < cd (12 * a + t.ix)
  --> ⊢ 16 * cat (cd (12 * a + t.ix)) (ck (12 * a + t.ix)) (n / 16) + a = 0 ∨ (16 * cat (cd (12 * a + t.ix)) (ck (12 * a + t.ix)) (n / 16) + a) % 16 = a ∧ bt ((16 * cat (cd (12 * a + t.ix)) (ck (12 * a + t.ix)) (n / 16) + a) / 16) = bits a (t :: r) ∧ …
  refine .inr ⟨by omega, ?_, ⟨c.2, v⟩, l, by simpa using k⟩
  --> ⊢ bt ((16 * cat (cd (12 * a + t.ix)) (ck (12 * a + t.ix)) (n / 16) + a) / 16) = bits a (t :: r)
  rw [show ∀ x, (16 * x + a) / 16 = x by omega, bt_cat _ (code_ok a ha t c.2).1, b]; /-> ⊢ bt (cd (12 * a + t.ix)) ++ bits t.ix r = bits a (t :: r) -/ rfl

def puts (a n : ℕ) (p : List Sy) := if a < 11 then replicate n (.ofNat a) ++ p else p

theorem Enc.pushes {w s p len} (h : Enc w s p len) (a n) : Enc (pushes a n w) s (puts a n p) (len + n) := by
  induction n with
  --> ⊢ Enc (Numerics.pushes a 0 w) s (puts a 0 p) (len + 0)
  | zero => rw [Numerics.pushes]; /-> ⊢ Enc (if 0 < 0 ∧ a < 11 then Numerics.push a (Numerics.pushes a (0 - 1) w) else w) s (puts a 0 p) (len + 0) -/ simpa [puts]
  | succ n ih =>
    --> ih : Enc (Numerics.pushes a n w) s (puts a n p) (len + n)
    --> ⊢ Enc (Numerics.pushes a (n + 1) w) s (puts a (n + 1) p) (len + (n + 1))
    rw [Numerics.pushes]
    --> ⊢ Enc (if 0 < n + 1 ∧ a < 11 then Numerics.push a (Numerics.pushes a (n + 1 - 1) w) else w) s (puts a (n + 1) p) (len + (n + 1))
    by_cases ha : a < 11 <;> simp [puts, ha] at ih ⊢
    --> ha : a < 11;  ih : Enc (Numerics.pushes a n w) s (replicate n (Sy.ofNat a) ++ p) (len + n)
    --> ⊢ Enc (Numerics.push a (Numerics.pushes a n w)) s (replicate (n + 1) (Sy.ofNat a) ++ p) (len + (n + 1))
    · exact (ih.push (a := a) (by omega)).imp (by omega) fun h => ⟨_, _, rfl, by rwa [ix_ofNat a ha]⟩
    --> ha : ¬a < 11;  ih : Enc (Numerics.pushes a n w) s p (len + n)  ⊢ Enc w s p (len + (n + 1))
    · exact h.imp_right (.imp fun t => .imp fun r h => by grind)

def kd (n : ℕ) : Kd := if n < 2 then .mv (n = 1) else .ins (.ofNat (n - 2))
def opOf (n : ℕ) : Op := if n = 0 then .nop else if n % 2 = 0 then .fw (kd (n / 2 - 1)) else .bw (kd (n / 2 - 1))
noncomputable def seed (e k : ℕ) := puts (cr (8 * e + 3 * k + 3)) 1 (puts (cr (8 * e + 3 * k + 2)) 1 [.ofNat (cr (8 * e + 1))])

def fw0 : Kd → List Sy → List Sy → Bool
  | .mv b, [s], [x, t] => s = t ∧ x.dn b ∧ x.on s
  | .mv b, [x, s], [t] => s = t ∧ x.up b ∧ x.on s
  | .ins v, [s], [x, t] => s = t ∧ v = x ∧ (x = .Q ∨ x = .A) ∧ x.on s
  | .ins v, [s], [x, y, t] => s = t ∧ v = .P ∧ x = .T ∧ y = .P ∧ Sy.P.on s
  | .ins v, [x, s], [y, t] => s = t ∧ v = .P ∧ y = .P ∧ Sy.P.on s ∧ x.hs ∧ x.on s
  | _, _, _ => false

theorem fw0_spec {k p q} : fw0 k p q → Fw k p q := by
  fun_cases fw0 k p q <;> simp only [decide_eq_true_eq, and_imp, Bool.false_eq_true, false_imp_iff] <;> intros <;> subst_vars
  --> b✝ : Bool;  x✝ t✝ : Sy;  a✝¹ : Sy.dn b✝ x✝;  a✝ : x✝.on t✝  ⊢ Fw (Kd.mv b✝) [t✝] [x✝, t✝]
  exacts [.push _ ‹_› ‹_›, .pop _ ‹_› ‹_›, .U _ ‹_› ‹_›, .T ‹_›, .P _ ‹_› ‹_› ‹_›]

def fw1 (k : ℕ) (x y : Sy) (p q : List Sy) : Bool := ¬k < 2 ∧ (x.Hs ∧ y = .T ∨ x.hs ∧ y = .t) ∧ x.on (top p) ∧ y.on (top q)

theorem cr_ok : ∀ e < NCR, cr (8 * e + 1) < 11 ∧ fw0 (kd (cr (8 * e))) (seed e 0) (seed e 1) ∧
    (cr (8 * e + 3 * 1 + 4) < 11 ↔ cr (8 * e + 3 * 0 + 4) < 11) ∧ (cr (8 * e + 3 * 0 + 4) < 11 →
    fw1 (cr (8 * e)) (.ofNat (cr (8 * e + 3 * 0 + 4))) (.ofNat (cr (8 * e + 3 * 1 + 4))) (seed e 0) (seed e 1)) := by
  decide +kernel

noncomputable def word (e n k : ℕ) := puts (cr (8 * e + 3 * k + 4)) n (seed e k)

theorem word_fw {e} (h : e < NCR) (n) : Fw (kd (cr (8 * e))) (word e n 0) (word e n 1) := by
  obtain ⟨-, a, b, c⟩ := cr_ok e h
  --> a : fw0 (kd (cr (8 * e))) (seed e 0) (seed e 1) = true
  --> b : cr (8 * e + 3 * 1 + 4) < 11 ↔ cr (8 * e + 3 * 0 + 4) < 11
  --> c : cr (8 * e + 3 * 0 + 4) < 11 → fw1 (cr (8 * e)) (Sy.ofNat (cr (8 * e + 3 * 0 + 4))) (Sy.ofNat (cr (8 * e + 3 * 1 + 4))) (seed e 0) (seed e 1) = true
  replace a := fw0_spec a
  --> a : Fw (kd (cr (8 * e))) (seed e 0) (seed e 1)
  simp only [word, puts, b]
  --> ⊢ Fw (kd (cr (8 * e))) (if cr (8 * e + 3 * 0 + 4) < 11 then replicate n (Sy.ofNat (cr (8 * e + 3 * 0 + 4))) ++ seed e 0 else seed e 0) (if cr (8 * e + 3 * 0 + 4) < 11 then replicate n (Sy.ofNat (cr (8 * e + 3 * 1 + 4))) ++ seed e 1 else seed e 1)
  split_ifs with d
  swap; /-> d : ¬cr (8 * e + 3 * 0 + 4) < 11  ⊢ Fw (kd (cr (8 * e))) (seed e 0) (seed e 1) -/ exact a
  --> d : cr (8 * e + 3 * 0 + 4) < 11  ⊢ Fw (kd (cr (8 * e))) (… ++ seed e 0) (… ++ seed e 1)
  obtain ⟨c1, c2, c3, c4⟩ := of_decide_eq_true (c d)
  --> c1 : ¬cr (8 * e) < 2
  --> c2 : (Sy.ofNat (cr (8 * e + 3 * 0 + 4))).Hs ∧ Sy.ofNat (cr (8 * e + 3 * 1 + 4)) = Sy.T ∨ (Sy.ofNat (cr (8 * e + 3 * 0 + 4))).hs ∧ Sy.ofNat (cr (8 * e + 3 * 1 + 4)) = Sy.t
  --> c3 : (Sy.ofNat (cr (8 * e + 3 * 0 + 4))).on (top (seed e 0))
  --> c4 : (Sy.ofNat (cr (8 * e + 3 * 1 + 4))).on (top (seed e 1))
  rw [kd, if_neg c1] at a ⊢
  --> a : Fw (Kd.ins (Sy.ofNat (cr (8 * e) - 2))) (seed e 0) (seed e 1)
  --> ⊢ Fw (Kd.ins (Sy.ofNat (cr (8 * e) - 2))) … …
  induction n with
  --> ⊢ Fw … (replicate 0 (Sy.ofNat (cr (8 * e + 3 * 0 + 4))) ++ seed e 0) (replicate 0 (Sy.ofNat (cr (8 * e + 3 * 1 + 4))) ++ seed e 1)
  | zero => exact a
  --> ih : Fw (Kd.ins (Sy.ofNat (cr (8 * e) - 2))) (replicate n (Sy.ofNat (cr (8 * e + 3 * 0 + 4))) ++ seed e 0) (replicate n (Sy.ofNat (cr (8 * e + 3 * 1 + 4))) ++ seed e 1)
  --> ⊢ Fw … (replicate (n + 1) (Sy.ofNat (cr (8 * e + 3 * 0 + 4))) ++ seed e 0) (replicate (n + 1) (Sy.ofNat (cr (8 * e + 3 * 1 + 4))) ++ seed e 1)
  | succ n ih => refine ih.run _ _ c2 ?_ ?_ <;> cases n <;> simp only [replicate, nil_append, cons_append] <;> tops

theorem image_spec {e n k} (h : e < NCR) (hn : n < 64) (p : 0 < Numerics.image e n k) : bt (Numerics.image e n k) = bits 11 (word e n k) ∧
    Val 11 (word e n k) ∧ lastq 11 (word e n k) = cr (8 * e + 1) ∧ (word e n k).length ≤ 100 := by
  have a := (cr_ok e h).1
  --> a : cr (8 * e + 1) < 11
  have b := ix_ofNat _ a
  --> b : (Sy.ofNat (cr (8 * e + 1))).ix = cr (8 * e + 1)
  have : Enc (16 + cr (8 * e + 1)) (.ofNat (cr (8 * e + 1))) [.ofNat (cr (8 * e + 1))] 1 :=
    .inr ⟨_, _, rfl, by omega, by rw [show _ / 16 = 1 by omega]; rfl, trivial, rfl, by simp⟩
  rcases (((this.pushes (cr (8 * e + 3 * k + 2)) 1).pushes (cr (8 * e + 3 * k + 3)) 1).pushes (cr (8 * e + 3 * k + 4)) n).push
    (a := 11) (by decide) with c | ⟨-, c1, c2, c3, c4⟩
  --> c : push 11 (pushes (cr (8 * e + 3 * k + 4)) n (pushes (cr (8 * e + 3 * k + 3)) 1 (pushes (cr (8 * e + 3 * k + 2)) 1 (16 + cr (8 * e + 1))))) = 0
  · simp [Numerics.image, c] at p
  --> c1 : bt (push 11 (pushes (cr (8 * e + 3 * k + 4)) n (pushes (cr (8 * e + 3 * k + 3)) 1 (pushes (cr (8 * e + 3 * k + 2)) 1 (16 + cr (8 * e + 1))))) / 16) = bits 11 (puts (cr (8 * e + 3 * k + 4)) n (puts (cr (8 * e + 3 * k + 3)) 1 (puts (cr (8 * e + 3 * k + 2)) 1 [Sy.ofNat (cr (8 * e + 1))])))
  --> c2 : Val 11 (puts (cr (8 * e + 3 * k + 4)) n (puts (cr (8 * e + 3 * k + 3)) 1 (puts (cr (8 * e + 3 * k + 2)) 1 [Sy.ofNat (cr (8 * e + 1))])))
  --> c3 : lastq 11 (puts (cr (8 * e + 3 * k + 4)) n (puts (cr (8 * e + 3 * k + 3)) 1 (puts (cr (8 * e + 3 * k + 2)) 1 [Sy.ofNat (cr (8 * e + 1))]))) = (Sy.ofNat (cr (8 * e + 1))).ix
  --> c4 : (puts (cr (8 * e + 3 * k + 4)) n (puts (cr (8 * e + 3 * k + 3)) 1 (puts (cr (8 * e + 3 * k + 2)) 1 [Sy.ofNat (cr (8 * e + 1))]))).length < 1 + 1 + 1 + n + 1
  · exact ⟨c1, c2, c3.trans b, c4.le.trans (by omega)⟩

theorem mt_loc {f : List Sy → _} (L : Loc f) {p q v w x a l} (r : Rep v a l) (e : f p = some q) (e' : f v = some w) (hv : Val 11 p)
    (hl : p.length ≤ 100) (hq : lastq 11 p = lastq 11 q) (h : Mt (bits 11 p ++ x) (bits 11 v)) : Mt (bits 11 q ++ x) (bits 11 w) := by
  obtain ⟨z, rfl⟩ := decode (by decide) hv r.val (hl.trans r.len) h
  --> z : List Sy;  r : Rep (p ++ z) a l;  e' : f (p ++ z) = some w
  --> h : Mt (bits 11 p ++ x) (bits 11 (p ++ z))
  cases (L p q z e).symm.trans e'
  --> e' : f (p ++ z) = some (q ++ z)  ⊢ Mt (bits 11 q ++ x) (bits 11 (q ++ z))
  rw [bits_append, mt_cancel] at *
  --> h : Mt x (bits (lastq 11 p) z)  ⊢ Mt x (bits (lastq 11 q) z)
  rwa [← hq]

theorem corr_spec {o op x y h v w a l a' l' z} (c : corr o op x y h = 1) (p : Rep v a l) (q : Rep w a' l')
    (r : (opOf op).rel v w) (hz : o = 0 → z = []) : ind (bt x ++ z) v = ind (bt y ++ z) w := by
  rcases (Ne.ite_eq_left_iff one_ne_zero).1 c with ⟨rfl, rfl, rfl | rfl⟩ | ⟨c1, c2, c3, c4, rfl, rfl⟩
  --> hz : 0 = 0 → z = [];  c : corr 0 op 1 1 h = 1  ⊢ ind (bt 1 ++ z) v = ind (bt 1 ++ z) w
  · simp [hz]
  --> r : (opOf 0).rel v w;  c : corr o 0 1 1 h = 1  ⊢ ind (bt 1 ++ z) v = ind (bt 1 ++ z) w
  · cases r; /-> q : Rep v a' l'  ⊢ ind (bt 1 ++ z) v = ind (bt 1 ++ z) v -/ rfl
  --> c3 : h / 64 < NCR;  c4 : op / 2 = cr (8 * (h / 64)) + 1;  c1 : 0 < image (h / 64) (h % 64) (op % 2)
  --> c2 : 0 < image (h / 64) (h % 64) (1 - op % 2)
  --> c : corr o op (image (h / 64) (h % 64) (op % 2)) (image (h / 64) (h % 64) (1 - op % 2)) h = 1
  --> ⊢ ind (bt (image (h / 64) (h % 64) (op % 2)) ++ z) v = ind (bt (image (h / 64) (h % 64) (1 - op % 2)) ++ z) w
  have hn : h % 64 < 64 := by omega
  obtain ⟨a1, a2, a3, a4⟩ := image_spec c3 hn c1
  --> a1 : bt (image (h / 64) (h % 64) (op % 2)) = bits 11 (word (h / 64) (h % 64) (op % 2))
  --> a2 : Val 11 (word (h / 64) (h % 64) (op % 2))
  --> a3 : lastq 11 (word (h / 64) (h % 64) (op % 2)) = cr (8 * (h / 64) + 1)
  --> a4 : (word (h / 64) (h % 64) (op % 2)).length ≤ 100
  obtain ⟨b1, b2, b3, b4⟩ := image_spec c3 hn c2
  --> b1 : bt (image (h / 64) (h % 64) (1 - op % 2)) = bits 11 (word (h / 64) (h % 64) (1 - op % 2))
  --> b2 : Val 11 (word (h / 64) (h % 64) (1 - op % 2))
  --> b3 : lastq 11 (word (h / 64) (h % 64) (1 - op % 2)) = cr (8 * (h / 64) + 1)
  --> b4 : (word (h / 64) (h % 64) (1 - op % 2)).length ≤ 100
  have k := (word_fw c3 (h % 64)).app
  --> k : (kd (cr (8 * (h / 64)))).app (word (h / 64) (h % 64) 0) = some (word (h / 64) (h % 64) 1) ∧ (kd (cr (8 * (h / 64)))).undo (word (h / 64) (h % 64) 1) = some (word (h / 64) (h % 64) 0)
  have L := (kd (cr (8 * (h / 64)))).loc
  --> L : Loc (kd (cr (8 * (h / 64)))).app ∧ Loc (kd (cr (8 * (h / 64)))).undo
  have e := a3.trans b3.symm
  --> e : lastq 11 (word (h / 64) (h % 64) (op % 2)) = lastq 11 (word (h / 64) (h % 64) (1 - op % 2))
  rw [a1, b1]
  --> ⊢ ind (bits 11 (word (h / 64) (h % 64) (op % 2)) ++ z) v = ind (bits 11 (word (h / 64) (h % 64) (1 - op % 2)) ++ z) w
  rw [opOf, if_neg (by omega), c4, Nat.add_sub_cancel] at r
  --> r : (if op % 2 = 0 then Op.fw (kd (cr (8 * (h / 64)))) else Op.bw (kd (cr (8 * (h / 64))))).rel v w
  unfold ind; congr 1; ext
  --> ⊢ Mt … (bits 11 v) ↔ Mt … (bits 11 w)
  rcases op.mod_two_eq_zero_or_one with d | d <;> rw [d] at r e a2 a4 b2 b4 ⊢ <;> have r := Fw.app r
  --> r✝ : (if 0 = 0 then Op.fw (kd (cr (8 * (h / 64)))) else Op.bw (kd (cr (8 * (h / 64))))).rel v w
  --> a2 : Val 11 (word (h / 64) (h % 64) 0);  a4 : (word (h / 64) (h % 64) 0).length ≤ 100
  --> b2 : Val 11 (word (h / 64) (h % 64) (1 - 0));  b4 : (word (h / 64) (h % 64) (1 - 0)).length ≤ 100
  --> e : lastq 11 (word (h / 64) (h % 64) 0) = lastq 11 (word (h / 64) (h % 64) (1 - 0));  d : op % 2 = 0
  --> r : (kd (cr (8 * (h / 64)))).app v = some w ∧ (kd (cr (8 * (h / 64)))).undo w = some v
  --> ⊢ Mt (bits 11 (word (h / 64) (h % 64) 0) ++ z) (bits 11 v) ↔ Mt (bits 11 (word (h / 64) (h % 64) (1 - 0)) ++ z) (bits 11 w)
  · exact ⟨mt_loc L.1 p k.1 r.1 a2 a4 e, mt_loc L.2 q k.2 r.2 b2 b4 e.symm⟩
  --> r✝ : (if 1 = 0 then Op.fw (kd (cr (8 * (h / 64)))) else Op.bw (kd (cr (8 * (h / 64))))).rel v w
  --> a2 : Val 11 (word (h / 64) (h % 64) 1);  a4 : (word (h / 64) (h % 64) 1).length ≤ 100
  --> b2 : Val 11 (word (h / 64) (h % 64) (1 - 1));  b4 : (word (h / 64) (h % 64) (1 - 1)).length ≤ 100
  --> e : lastq 11 (word (h / 64) (h % 64) 1) = lastq 11 (word (h / 64) (h % 64) (1 - 1));  d : op % 2 = 1
  --> r : (kd (cr (8 * (h / 64)))).app w = some v ∧ (kd (cr (8 * (h / 64)))).undo v = some w
  --> ⊢ Mt (bits 11 (word (h / 64) (h % 64) 1) ++ z) (bits 11 v) ↔ Mt (bits 11 (word (h / 64) (h % 64) (1 - 1)) ++ z) (bits 11 w)
  · exact ⟨mt_loc L.2 p k.2 r.2 a2 a4 e, mt_loc L.1 q k.1 r.1 b2 b4 e.symm⟩

def core : List Sy → Sy | [] => .V | s :: r => if s.Hs ∨ s.hs then core r else s

theorem Fw.core {v w w'} (h : Fw (.ins v) w w') : v.on (core w) ∧ core w' = v := by
  generalize e : Kd.ins v = k at h
  --> k : Kd;  e : Kd.ins v = k;  h : Fw k w w'
  induction h <;> cases e <;> grind (splits := 40) [Up.core, Sy.on]

theorem miss_spec {op e x h v w z a l} (c : miss op e x h = 1) (r : (opOf op).rel v w) (p : Rep z a l)
    (hz : e = 0 ∧ z = v ∨ e = 1 ∧ z = w) (u) : ind (bt x ++ u) z = 0 := if_neg fun m => by
  --> ⊢ False
  obtain ⟨c1, c2, c3, c4, rfl, c5⟩ := (Ne.ite_eq_left_iff one_ne_zero).1 c
  --> c1 : 6 ≤ op;  c2 : op < 12;  c3 : h / 4 % 11 < 5 ∨ 8 < h / 4 % 11
  --> c5 : if op % 2 = e then cd (12 * (op / 2 - 3) + h / 4 % 11) = 0 else h / 4 % 11 ≠ op / 2 - 3
  --> c : miss op e (push 11 (pushes (5 + h % 4) (h / 44 % 64) (16 + h / 4 % 11)) / 16) h = 1
  --> m : Mt (bt (push 11 (pushes (5 + h % 4) (h / 44 % 64) (16 + h / 4 % 11)) / 16) ++ u) (bits 11 z)
  --> c4 : 0 < push 11 (pushes (5 + h % 4) (h / 44 % 64) (16 + h / 4 % 11)) / 16
  obtain ⟨s, hs⟩ : ∃ u : Sy, u.ix = h / 4 % 11 := ⟨_, ix_ofNat _ (by omega)⟩
  rw [← hs] at c3 c4 c5 m
  --> m : Mt (bt (push 11 (pushes (5 + h % 4) (h / 44 % 64) (16 + s.ix)) / 16) ++ u) (bits 11 z)
  --> c5 : if op % 2 = e then cd (12 * (op / 2 - 3) + s.ix) = 0 else s.ix ≠ op / 2 - 3
  --> c4 : 0 < push 11 (pushes (5 + h % 4) (h / 44 % 64) (16 + s.ix)) / 16;  c3 : s.ix < 5 ∨ 8 < s.ix
  have : Enc (16 + s.ix) s [s] 1 := .inr ⟨_, _, rfl, by omega, by rw [show _ / 16 = 1 by omega]; rfl, trivial, rfl, by simp⟩
  obtain ⟨-, d1, d2, -, d3⟩ := ((this.pushes (5 + h % 4) (h / 44 % 64)).push (a := 11) (by decide)).resolve_left (by omega)
  --> d1 : bt (push 11 (pushes (5 + h % 4) (h / 44 % 64) (16 + s.ix)) / 16) = bits 11 (puts (5 + h % 4) (h / 44 % 64) [s])
  --> d2 : Val 11 (puts (5 + h % 4) (h / 44 % 64) [s])
  --> d3 : (puts (5 + h % 4) (h / 44 % 64) [s]).length < 1 + h / 44 % 64 + 1
  obtain ⟨y, d⟩ := decode (by decide) d2 p.val (by have := p.len; omega) (d1 ▸ m)
  --> y : List Sy;  d : z = puts (5 + h % 4) (h / 44 % 64) [s] ++ y
  have k : ∀ i < 4, ∀ s : Sy, s.ix < 5 ∨ 8 < s.ix → ((Sy.ofNat (5 + i)).Hs ∨ (Sy.ofNat (5 + i)).hs) ∧ ¬(s.Hs ∨ s.hs) := by
    clear * -; intro i h s; /-> i : ℕ;  h : i < 4 -/ interval_cases i <;> cases s <;> decide
  have : core z = s := by
    rw [d, puts, if_pos (by omega)]
    --> ⊢ core (replicate (h / 44 % 64) (Sy.ofNat (5 + h % 4)) ++ [s] ++ y) = s
    induction h / 44 % 64
    --> ⊢ core (replicate 0 (Sy.ofNat (5 + h % 4)) ++ [s] ++ y) = s
    exacts [if_neg (k 0 (by simp) s c3).2, (if_pos (k (h % 4) (by omega) s c3).1).trans ‹_›]
  clear * - this hz r c1 c2 c5
  have k : ∀ o ∈ Finset.Ico 6 12, ∃ t : Sy, t.ix = o / 2 - 3 ∧ opOf o = if o % 2 = 0 then .fw (.ins t) else .bw (.ins t) := by decide
  obtain ⟨t, i, j⟩ := k op (Finset.mem_Ico.2 ⟨c1, c2⟩)
  --> t : Sy;  i : t.ix = op / 2 - 3
  --> j : opOf op = if op % 2 = 0 then Op.fw (Kd.ins t) else Op.bw (Kd.ins t)
  have c := (can_on t s).2
  --> c : t.on s → Can t.ix s
  rw [j] at r; rw [← i] at c5
  --> c5 : if op % 2 = e then cd (12 * t.ix + s.ix) = 0 else s.ix ≠ t.ix
  --> r : (if op % 2 = 0 then Op.fw (Kd.ins t) else Op.bw (Kd.ins t)).rel v w
  split at r <;> have := Fw.core r <;> grind only

end Up

end

section -- Up.Hash


namespace Up
open Numerics Chance MeasureTheory ProbabilityTheory Finset

noncomputable def rv (d : Draw) (k : ℕ × ℕ) : ℤ := randint (part d k.1) k.2 1000000000
local notation "lc" => Finsupp.linearCombination ℤ

theorem rv_atom (k) {a c : ℤ} (h : a ≠ 0) : law {d | a * rv d k = c} ≤ .ofReal (1 / 10 ^ 9) := by
  rcases Set.eq_empty_or_nonempty {d | a * rv d k = c} with e | ⟨d, rfl⟩
  --> e : {d | a * rv d k = c} = ∅
  · simp [e]
  --> d : Draw  ⊢ Chance.law {d_1 | a * rv d_1 k = a * rv d k} ≤ ENNReal.ofReal (1 / 10 ^ 9)
  have := law_randint k.2 (randint_lt (part d k.1) k.2 (n := 1000000000) (by simp))
  --> this : Chance.law.real {d_1 | randint d_1 k.2 1000000000 = randint (part d k.1) k.2 1000000000} = 1 / ↑1000000000
  rw [← (law_part k.1).measureReal_preimage (measurableSet_eq_fun (by fun_prop) measurable_const).nullMeasurableSet] at this
  --> this : Chance.law.real ((fun x => part x k.1) ⁻¹' {x | randint x k.2 1000000000 = randint (part d k.1) k.2 1000000000}) = 1 / ↑1000000000
  rw [← ofReal_measureReal]
  --> ⊢ ENNReal.ofReal (Chance.law.real {d_1 | a * rv d_1 k = a * rv d k}) ≤ ENNReal.ofReal (1 / 10 ^ 9)
  refine ENNReal.ofReal_le_ofReal (le_trans ?_ (this.le.trans (by norm_num)))
  --> ⊢ Chance.law.real {d_1 | a * rv d_1 k = a * rv d k} ≤ Chance.law.real ((fun x => part x k.1) ⁻¹' {x | randint x k.2 1000000000 = randint (part d k.1) k.2 1000000000})
  simp [rv, h]

theorem lin_zero {v c} (h : 1 / 10 ^ 9 < law.real {d | lc (rv d) v = c}) : v = 0 := by
  ext k
  --> k : ℕ × ℕ  ⊢ v k = 0 k
  by_contra hk
  --> hk : ¬v k = 0 k  ⊢ False
  have m (k) : Measurable fun d => v k * rv d k := by unfold rv; /-> ⊢ Measurable fun d => v k * ↑(randint (part d k.1) k.2 1000000000) -/ fun_prop
  have i : iIndepFun (fun k d => v k * rv d k) law :=
    ((iIndepFun_infinitePi (X := … (left out)
      fun _ => (measurable_randint _ _).comp (by fun_prop)).precomp (g := fun k : ℕ × ℕ => ([k.1], k.2))
      fun a b => by grind).comp (fun k (n : ℕ) => v k * n) fun _ => measurable_from_nat
  replace i := i.indepFun_finsetSum_of_notMem m (notMem_erase k v.support)
  --> i : (∑ j ∈ v.support.erase k, fun d => v j * rv d j) ⟂ᵢ[Chance.law] fun d => v k * rv d k
  set g := ∑ j ∈ v.support.erase k, fun d => v j * rv d j
  have mg : Measurable g := by simp only [g, sum_fn]; /-> ⊢ Measurable fun a => ∑ c ∈ v.support.erase k, v c * rv a c -/ exact measurable_sum _ fun _ _ => m _
  refine h.not_ge (ENNReal.toReal_le_of_le_ofReal (by norm_num) ?_)
  --> ⊢ Chance.law {d | (lc (rv d)) v = c} ≤ ENNReal.ofReal (1 / 10 ^ 9)
  calc _ ≤ law (⋃ y, g ⁻¹' {y} ∩ (fun d => v k * rv d k) ⁻¹' {c - y}) := measure_mono ?_
    _ ≤ _ := measure_iUnion_le _
    _ ≤ ∑' y, law (g ⁻¹' {y}) * .ofReal (1 / 10 ^ 9) := ENNReal.tsum_le_tsum fun y => ?_
    _ ≤ _ := ?_
  --> ⊢ {d | (lc (rv d)) v = c} ⊆ ⋃ y, g ⁻¹' {y} ∩ (fun d => v k * rv d k) ⁻¹' {c - y}
  · rintro d rfl
    --> d : Draw;  h : 1 / 10 ^ 9 < Chance.law.real {d_1 | (lc (rv d_1)) v = (lc (rv d)) v}
    --> ⊢ d ∈ ⋃ y, g ⁻¹' {y} ∩ (fun d => v k * rv d k) ⁻¹' {(lc (rv d)) v - y}
    simp [g, Finsupp.linearCombination_apply, Finsupp.sum, sum_erase_eq_sub (Finsupp.mem_support_iff.2 hk)]
  --> y : ℤ
  --> ⊢ Chance.law (g ⁻¹' {y} ∩ (fun d => v k * rv d k) ⁻¹' {c - y}) ≤ Chance.law (g ⁻¹' {y}) * ENNReal.ofReal (1 / 10 ^ 9)
  · rw [i.measure_inter_preimage_eq_mul _ _ (by simp) (by simp)]
    --> ⊢ Chance.law (g ⁻¹' {y}) * Chance.law ((fun d => v k * rv d k) ⁻¹' {c - y}) ≤ …
    gcongr; /-> ⊢ Chance.law ((fun d => v k * rv d k) ⁻¹' {c - y}) ≤ ENNReal.ofReal (1 / 10 ^ 9) -/ exact rv_atom k hk
  --> ⊢ ∑' (y : ℤ), Chance.law (g ⁻¹' {y}) * ENNReal.ofReal (1 / 10 ^ 9) ≤ ENNReal.ofReal (1 / 10 ^ 9)
  · rw [ENNReal.tsum_mul_right, ← measure_iUnion (pairwise_disjoint_fiber g) fun _ => mg (by simp)]
    --> ⊢ Chance.law (⋃ i, g ⁻¹' {i}) * ENNReal.ofReal (1 / 10 ^ 9) ≤ ENNReal.ofReal (1 / 10 ^ 9)
    exact mul_le_of_le_one_left' prob_le_one

variable {τ : Type} {B F G : τ → ℤ}

/-- Nonnegative up to boundary terms. -/
def Nn (B F : τ → ℤ) := ∃ C, ∀ t, 0 ≤ F t + C * B t

theorem Nn.of (h : ∀ t, 0 ≤ F t) : Nn B F := ⟨0, by simpa⟩
theorem Nn.mono (h : Nn B F) (k : ∀ t, F t ≤ G t) : Nn B G := h.imp fun _ h t => by linarith [h t, k t]

/-- `f` is the hash of a lower bound on `F`. -/
def Low (B : τ → ℤ) (ρ : τ → ℕ × ℕ → ℤ) (f : Draw → ℕ) (F : τ → ℤ) :=
  ∃ v c, (∀ d, f d = lc (rv d) v + c) ∧ Nn B fun t => F t - lc (ρ t) v

variable {ρ : τ → ℕ × ℕ → ℤ} {f g : Draw → ℕ}

theorem Low.zero : Low B ρ (fun _ => 0) fun _ => 0 := ⟨0, 0, by simp, 0, by simp⟩

theorem Low.add : Low B ρ f F → Low B ρ g G → Low B ρ (fun d => f d + g d) fun t => F t + G t
  | ⟨v, c, e, C, h⟩, ⟨v', c', e', C', h'⟩ =>
    ⟨v + v', c + c', fun d => by simp [e, e']; ring, C + C', fun t => by simp only [map_add]; /-> ⊢ 0 ≤ F t + G t - ((lc (ρ t)) v + (lc (ρ t)) v') + (C + C') * B t -/ linarith [h t, h' t]⟩

theorem Low.nn : Low B ρ f F → Nn B (fun t => G t - F t) → Low B ρ f G
  | ⟨v, c, e, C, h⟩, ⟨C', h'⟩ => ⟨v, c, e, C + C', fun t => by linarith [h t, h' t]⟩

theorem Low.mono (h : Low B ρ f F) (k : ∀ t, F t ≤ G t) : Low B ρ f G := h.nn (.of (by simpa))

theorem Low.sum (n) {f : ℕ → Draw → ℕ} {F : ℕ → τ → ℤ} (h : ∀ i < n, Low B ρ (f i) (F i)) :
    Low B ρ (fun d => ∑ i ∈ range n, f i d) fun t => ∑ i ∈ range n, F i t := by
  induction n with
  --> h : ∀ i < 0, Low B ρ (f i) (F i)
  --> ⊢ Low B ρ (fun d => ∑ i ∈ range 0, f i d) fun t => ∑ i ∈ range 0, F i t
  | zero => exact .zero
  --> ih : (∀ i < n, Low B ρ (f i) (F i)) → Low B ρ (fun d => ∑ i ∈ range n, f i d) fun t => ∑ i ∈ range n, F i t
  --> h : ∀ i < n + 1, Low B ρ (f i) (F i)
  --> ⊢ Low B ρ (fun d => ∑ i ∈ range (n + 1), f i d) fun t => ∑ i ∈ range (n + 1), F i t
  | succ n ih => simp only [sum_range_succ]; /-> ⊢ Low B ρ (fun d => ∑ i ∈ range n, f i d + f n d) fun t => ∑ i ∈ range n, F i t + F n t -/ exact (ih fun i k => h i (by omega)).add (h n (by simp))

theorem Low.sum0 (n) {f : ℕ → Draw → ℕ} (h : ∀ i, Low B ρ (f i) fun _ => 0) :
    Low B ρ (fun d => ∑ i ∈ range n, f i d) fun _ => 0 := (Low.sum n fun i _ => h i).mono (by simp)

theorem Low.mul (h : Low B ρ f F) (n : ℕ) : Low B ρ (fun d => n * f d) fun t => n * F t := by
  simpa using Low.sum n fun _ _ => h

theorem Low.done (h : Low B ρ f F) (p : 1 / 10 ^ 9 < law.real {d | Passes d}) (n) (k : ∀ d, Passes d → f d = n) : Nn B F := by
  obtain ⟨v, c, e, h⟩ := h
  --> v : ℕ × ℕ →₀ ℤ;  c : ℤ;  e : ∀ (d : Draw), ↑(f d) = (lc (rv d)) v + c
  --> h : Nn B fun t => F t - (lc (ρ t)) v
  obtain rfl : v = 0 := lin_zero (c := n - c) (p.trans_le (measureReal_mono fun d hd => by simp [← k d hd, e]))
  simpa using h

def sg (s : ℕ) : ℤ := if s = 0 then 1 else -1

abbrev Meas := ℕ → List Bool → List Bool → ℤ

noncomputable def term (M : Meas) (l u v j) := sg (tsg l j) * M (tsp l j) (bt (txp l j) ++ u) (bt (typ l j) ++ v)

def Holds (B : τ → ℤ) (M : τ → Meas) (l : ℕ) := ∀ u v, (opx l = 0 → u = []) → (opy l = 0 → v = []) →
  Nn B fun t => -∑ j ∈ range (tn l + 1), term (M t) l u v j

structure Model (B : τ → ℤ) (M : τ → Meas) (lim : ℕ) : Prop where
  big : ∀ t c x y, M t (min c 127) x y = M t c x y
  sym : ∀ t c x y, M t (mir c) y x = M t c x y
  add : ∀ t c x y, M t c (x ++ [false]) y + M t c (x ++ [true]) y = M t c x y
  pos : 0 < lim → ∀ t c x y, 0 ≤ M t c x y
  null : 0 < lim → ∀ t c x y u v, clash (th 11 x 99) (th 11 y 99) 99 = 1 → M t c (bt x ++ u) (bt y ++ v) ≤ 0
  lem : ∀ l < lim, Holds B M l ∧ ∀ j < tn l + 1, txp l j / pw (txk l j) = 1 ∧ typ l j / pw (tyk l j) = 1

variable {M : τ → Meas} {lim ox oy : ℕ} {u v : List Bool}

def atoms (M : τ → Meas) (u v t) (k : ℕ × ℕ) := M t (k.2 % 128) (bt k.1 ++ u) (bt (k.2 / 128) ++ v)

theorem Model.rnd (m : Model B M lim) (s c x y) : Low B (atoms M u v)
    (fun d => if s = 0 then rnd d c x y else 999999999 - rnd d c x y) fun t => sg s * M t c (bt x ++ u) (bt y ++ v) := by
  refine ⟨.single (x, 128 * y + min c 127) (sg s), if s = 0 then 0 else 999999999, fun d => ?_, .of fun t => ?_⟩ <;>
    simp only [Finsupp.linearCombination_single, smul_eq_mul, rv, atoms, Numerics.rnd]
  --> d : Draw
  --> ⊢ ↑(if s = 0 then randint (part d x) (128 * y + min c 127) 1000000000 else 999999999 - randint (part d x) (128 * y + min c 127) 1000000000) = sg s * ↑(randint (part d x) (128 * y + min c 127) 1000000000) + if s = 0 then 0 else 999999999
  · have := randint_lt (part d x) (128 * y + min c 127) (n := 1000000000)
    --> this : 0 < 1000000000 → randint (part d x) (128 * y + min c 127) 1000000000 < 1000000000
    unfold sg; /-> ⊢ … = (if s = 0 then 1 else -1) * … + if s = 0 then 0 else 999999999 -/ split <;> omega
  --> t : τ
  --> ⊢ 0 ≤ … - sg s * M t ((128 * y + min c 127) % 128) (bt x ++ u) (bt ((128 * y + min c 127) / 128) ++ v)
  · rw [show _ % 128 = min c 127 by omega, show _ / 128 = y by omega, m.big, sub_self]

theorem Model.key (m : Model B M lim) (hu : ox = 0 → u = []) (hv : oy = 0 → v = []) (s c x y) :
    Low B (atoms M u v) (key · (ox + oy) s c x y) fun t => sg s * M t c (bt x ++ u) (bt y ++ v) := by
  by_cases h : ox + oy = 0 ∧ (x < y ∨ x = y ∧ mir c < c)
  --> h : ox + oy = 0 ∧ (x < y ∨ x = y ∧ mir c < c)
  · simp only [Numerics.key, if_pos h]
    --> ⊢ Low B (atoms M u v) (fun x_1 => if s = 0 then Numerics.rnd x_1 (mir c) y x else 999999999 - Numerics.rnd x_1 (mir c) y x) …
    exact (m.rnd ..).mono fun t => by rw [m.sym, hu (by omega), hv (by omega)]
  --> h : ¬(ox + oy = 0 ∧ (x < y ∨ x = y ∧ mir c < c))
  · simp only [Numerics.key, if_neg h]; /-> ⊢ Low B (atoms M u v) (fun x_1 => if s = 0 then Numerics.rnd x_1 c x y else 999999999 - Numerics.rnd x_1 c x y) … -/ exact m.rnd ..

theorem Model.ev (m : Model B M lim) (hu : ox = 0 → u = []) (hv : oy = 0 → v = []) (s c x y h f) :
    Low B (atoms M u v) (ev · lim ox oy s c x y h f) fun t => sg s * M t c (bt x ++ u) (bt y ++ v) := by
  induction f using Nat.strong_induction_on generalizing s c x y h with | _ f ih
  --> ih : ∀ m < f, ∀ (s c x y h : ℕ), Low B (atoms M u v) (fun x_1 => Numerics.ev x_1 lim ox oy s c x y h m) fun t => sg s * M t c (bt x ++ u) (bt y ++ v)
  unfold Numerics.ev
  generalize act lim s c x y h = a
  --> a : ℕ  ⊢ (long)
  dsimp only
  generalize sufx a x = p, sufy a y = q, a / 8 = l
  --> p q l : ℕ  ⊢ (long)
  have b : bt 2 = [false] ∧ bt 3 = [true] := by decide
  split_ifs with h0 h1 h1 h1 h1
  --> h0 : f = 0 ∨ a = 0  ⊢ Low B (atoms M u v) (fun x_1 => Numerics.key x_1 (ox + oy) s c x y) …
  · exact m.key hu hv ..
  --> h0 : ¬(f = 0 ∨ a = 0);  h1 : a = 1 ∧ 0 < lim ∧ (s = 0 ∨ clash (th 11 x 99) (th 11 y 99) 99 = 1)
  --> ⊢ Low B (atoms M u v) (fun x => 0) fun t => sg s * M t c (bt x ++ u) (bt y ++ v)
  · refine Low.zero.mono fun t => ?_
    --> t : τ  ⊢ 0 ≤ sg s * M t c (bt x ++ u) (bt y ++ v)
    unfold sg; split
    --> h✝ : s = 0  ⊢ 0 ≤ 1 * M t c (bt x ++ u) (bt y ++ v)
    · simpa using m.pos h1.2.1 ..
    --> h✝ : ¬s = 0  ⊢ 0 ≤ -1 * M t c (bt x ++ u) (bt y ++ v)
    · simpa using m.null h1.2.1 t c x y u v (h1.2.2.resolve_left ‹_›)
  --> h0 : ¬(f = 0 ∨ a = 0);  h1✝ : ¬(a = 1 ∧ 0 < lim ∧ (s = 0 ∨ clash (th 11 x 99) (th 11 y 99) 99 = 1))
  --> h1 : a % 8 = 2 ∧ ox = 0 ∧ x / pw l = 1
  --> ⊢ Low B (atoms M u v) (fun x_1 => ∑ j ∈ range 2, Numerics.ev x_1 lim ox oy s c (cat x l (2 + j)) y (down h a j) (f - 1)) …
  · refine (Low.sum _ fun j _ => ih _ (by omega) ..).mono fun t => ?_
    --> t : τ
    --> ⊢ ∑ i ∈ range 2, sg s * M t c (bt (cat x l (2 + i)) ++ u) (bt y ++ v) ≤ sg s * M t c (bt x ++ u) (bt y ++ v)
    simp [sum_range_succ, bt_cat _ h1.2.2, hu h1.2.1, b, ← mul_add, m.add]
  --> h0 : ¬(f = 0 ∨ a = 0);  h1✝¹ : ¬(a = 1 ∧ 0 < lim ∧ (s = 0 ∨ clash (th 11 x 99) (th 11 y 99) 99 = 1))
  --> h1✝ : ¬(a % 8 = 2 ∧ ox = 0 ∧ x / pw l = 1);  h1 : a % 8 = 3 ∧ oy = 0 ∧ y / pw l = 1
  --> ⊢ Low B (atoms M u v) (fun x_1 => ∑ j ∈ range 2, Numerics.ev x_1 lim ox oy s c x (cat y l (2 + j)) (down h a j) (f - 1)) …
  · refine (Low.sum _ fun j _ => ih _ (by omega) ..).mono fun t => ?_
    --> t : τ
    --> ⊢ ∑ i ∈ range 2, sg s * M t c (bt x ++ u) (bt (cat y l (2 + i)) ++ v) ≤ sg s * M t c (bt x ++ u) (bt y ++ v)
    simp [sum_range_succ, bt_cat _ h1.2.2, hv h1.2.1, b, ← mul_add, ← m.sym t c, m.add]
  --> h0 : ¬(f = 0 ∨ a = 0);  h1✝² : ¬(a = 1 ∧ 0 < lim ∧ (s = 0 ∨ clash (th 11 x 99) (th 11 y 99) 99 = 1))
  --> h1✝¹ : ¬(a % 8 = 2 ∧ ox = 0 ∧ x / pw l = 1);  h1✝ : ¬(a % 8 = 3 ∧ oy = 0 ∧ y / pw l = 1)
  --> h1 : l < lim ∧ (0 < opx l ∨ ox = 0 ∧ p = 1) ∧ (0 < opy l ∨ oy = 0 ∧ q = 1) ∧ tsg l 0 + s = 1 ∧ tsp l 0 = c ∧ tx l 0 p = x ∧ ty l 0 q = y
  --> ⊢ Low B (atoms M u v) (fun x => ∑ j ∈ range (tn l), Numerics.ev x lim ox oy (tsg l (j + 1)) (tsp l (j + 1)) (tx l (j + 1) p) (ty l (j + 1) q) (down h a j) (f - 1)) …
  · obtain ⟨hl, h2, h3, h4, rfl, rfl, rfl⟩ := h1
    --> hl : l < lim;  h2 : 0 < opx l ∨ ox = 0 ∧ p = 1;  h3 : 0 < opy l ∨ oy = 0 ∧ q = 1
    --> h4 : tsg l 0 + s = 1;  h1✝¹ : ¬(a % 8 = 2 ∧ ox = 0 ∧ tx l 0 p / pw l = 1)
    --> h1✝ : ¬(a % 8 = 3 ∧ oy = 0 ∧ ty l 0 q / pw l = 1)
    --> h1 : ¬(a = 1 ∧ 0 < lim ∧ (s = 0 ∨ clash (th 11 (tx l 0 p) 99) (th 11 (ty l 0 q) 99) 99 = 1))
    --> ⊢ Low B (atoms M u v) … fun t => sg s * M t (tsp l 0) (bt (tx l 0 p) ++ u) (bt (ty l 0 q) ++ v)
    obtain ⟨k, w⟩ := m.lem l hl
    --> k : Holds B M l;  w : ∀ j < tn l + 1, txp l j / pw (txk l j) = 1 ∧ typ l j / pw (tyk l j) = 1
    refine (Low.sum _ fun j _ => ih _ (by omega) ..).nn ((k (bt p ++ u) (bt q ++ v) ?_ ?_).mono fun t => ?_)
    --> ⊢ opx l = 0 → bt p ++ u = []
    · intro e; have := h2.resolve_left e.not_gt; /-> e : opx l = 0;  this : ox = 0 ∧ p = 1 -/ simp [hu, this]
    --> ⊢ opy l = 0 → bt q ++ v = []
    · intro e; have := h3.resolve_left e.not_gt; /-> e : opy l = 0;  this : oy = 0 ∧ q = 1 -/ simp [hv, this]
    --> t : τ
    --> ⊢ -∑ j ∈ range (tn l + 1), term (M t) l (bt p ++ u) (bt q ++ v) j ≤ … - ∑ i ∈ range (tn l), sg (tsg l (i + 1)) * M t (tsp l (i + 1)) (bt (tx l (i + 1) p) ++ u) (bt (ty l (i + 1) q) ++ v)
    rw [sum_congr rfl (g := fun j => sg (tsg l j) * M t (tsp l j) (bt (tx l j p) ++ u) (bt (ty l j q) ++ v)),
      sum_range_succ', show sg s = -sg (tsg l 0) by clear * - h4; grind [sg]]
    --> ⊢ -(∑ k ∈ range (tn l), sg (tsg l (k + 1)) * M t (tsp l (k + 1)) (bt (tx l (k + 1) p) ++ u) (bt (ty l (k + 1) q) ++ v) + sg (tsg l 0) * …) ≤ -sg (tsg l 0) * M t (tsp l 0) (bt (tx l 0 p) ++ u) (bt (ty l 0 q) ++ v) - …
    · linarith
    --> ⊢ ∀ x ∈ range (tn l + 1), term (M t) l (bt p ++ u) (bt q ++ v) x = sg (tsg l x) * M t (tsp l x) (bt (tx l x p) ++ u) (bt (ty l x q) ++ v)
    · intro j hj; have := w j (mem_range.1 hj); /-> j : ℕ;  hj : j ∈ range (tn l + 1);  this : txp l j / pw (txk l j) = 1 ∧ typ l j / pw (tyk l j) = 1  ⊢ term (M t) l (bt p ++ u) (bt q ++ v) j = sg (tsg l j) * M t (tsp l j) (bt (tx l j p) ++ u) (bt (ty l j q) ++ v) -/ simp [term, tx, ty, bt_cat, this]
  --> h0 : ¬(f = 0 ∨ a = 0);  h1✝² : ¬(a = 1 ∧ 0 < lim ∧ (s = 0 ∨ clash (th 11 x 99) (th 11 y 99) 99 = 1))
  --> h1✝¹ : ¬(a % 8 = 2 ∧ ox = 0 ∧ x / pw l = 1);  h1✝ : ¬(a % 8 = 3 ∧ oy = 0 ∧ y / pw l = 1)
  --> h1 : ¬(l < lim ∧ (0 < opx l ∨ ox = 0 ∧ p = 1) ∧ (0 < opy l ∨ oy = 0 ∧ q = 1) ∧ tsg l 0 + s = 1 ∧ tsp l 0 = c ∧ tx l 0 p = x ∧ ty l 0 q = y)
  --> ⊢ Low B (atoms M u v) (fun x_1 => Numerics.key x_1 (ox + oy) s c x y) …
  · exact m.key hu hv ..

theorem Model.pair (m : Model B M lim) (hu : ox = 0 → u = []) (hv : oy = 0 → v = []) (c x y g h) :
    Low B (atoms M u v) (pair · lim ox oy c x y g h) fun _ => 0 :=
  ((m.ev hu hv ..).add (m.ev hu hv ..)).mono (by simp [sg])

theorem Model.times (m : Model B M lim) (p q c x y h) :
    Low B (atoms M [] []) (times · lim p q c x y h) fun t => (p - q) * M t c (bt x) (bt y) := by
  unfold Numerics.times
  --> ⊢ Low B (atoms M [] []) (fun x_1 => if p = q then 0 else (p - q + (q - p)) * Numerics.ev x_1 lim 0 0 (if p < q then 1 else 0) c x y h 999) …
  split
  --> h✝ : p = q  ⊢ Low B (atoms M [] []) (fun x => 0) fun t => (↑p - ↑q) * M t c (bt x) (bt y)
  · exact Low.zero.mono (by simp [*])
  --> h✝ : ¬p = q  ⊢ Low B (atoms M [] []) (fun x_1 => …) …
  refine ((m.ev (by simp) (by simp) ..).mul _).mono fun t => le_of_eq ?_
  --> t : τ
  --> ⊢ ↑(p - q + (q - p)) * (sg (if p < q then 1 else 0) * M t c (bt x ++ []) (bt y ++ [])) = (↑p - ↑q) * M t c (bt x) (bt y)
  simp only [← mul_assoc, List.append_nil]; congr 1; /-> ⊢ ↑(p - q + (q - p)) * sg (if p < q then 1 else 0) = ↑p - ↑q -/ grind [sg]

theorem Model.total {c} (m : Model B M (c * NLEM)) (hc : c < 2) (p : 1 / 10 ^ 9 < law.real {d | Passes d}) {F : ℕ → τ → ℤ}
    (h : ∀ i, Low B (atoms M [] []) (cell · (c * NLEM) i) (F i)) (k : Low B (atoms M [] []) (entry · (c * NLEM) NCELL) G) :
    Nn B fun t => ∑ i ∈ range NCELL, F i t + G t + 0 := by
  refine Low.done (ρ := atoms M [] []) (f := fun d => ∑ i ∈ range (NCELL + 1 + NITEM), entry d (c * NLEM) i) ?_ p
    (999999999 * goal c) fun d h => by exact_mod_cast h.2.1 c hc
  --> ⊢ Low B (atoms M [] []) (fun d => ∑ i ∈ range (NCELL + 1 + NITEM), entry d (c * NLEM) i) …
  simp only [sum_range_add _ _ NITEM, sum_range_succ]
  --> ⊢ Low B (atoms M [] []) (fun d => ∑ i ∈ range NCELL, entry d (c * NLEM) i + entry d (c * NLEM) NCELL + ∑ x ∈ range NITEM, entry d (c * NLEM) (NCELL + 1 + x)) …
  refine ((Low.sum _ fun i hi => ?_).add k).add (.sum0 _ fun i => ?_)
  --> i : ℕ;  hi : i < NCELL  ⊢ Low B (atoms M [] []) (fun d => entry d (c * NLEM) i) (F i)
  · simpa only [entry, if_pos hi, if_neg hi.not_gt] using h i
  --> i : ℕ  ⊢ Low B (atoms M [] []) (fun d => entry d (c * NLEM) (NCELL + 1 + i)) fun x => 0
  simp only [entry, if_pos (show NCELL < NCELL + 1 + i by omega), item]
  refine .sum0 _ fun j => ?_
  --> j : ℕ  ⊢ (long)
  split
  --> h✝ : icoef (idata (c * NLEM) (NCELL + 1 + i - 1 - NCELL) j) = 0
  --> ⊢ Low B (atoms M [] []) (fun d => 0) fun x => 0
  exacts [.zero, ((m.pair (by simp) (by simp) ..).mul _).mono (by simp)]

theorem facts_pass (h : Facts) : 1 / 10 ^ 9 < law.real {d | Passes d} := h.2.2.2.2.2.2.2.2.2.1

noncomputable def hit (i v w) := ind (bt (cx i)) v * ind (bt (cy i)) w

theorem weights (h : Facts) (v w) : ∑ i ∈ range NCELL, (cw i 0 - cw i 1) * (hit i v w + hit i w v) = 2 ^ 24 := by
  have m : Model (fun _ => 0) (fun (t : ℤ) _ x y => t * (ind x v * ind y w + ind x w * ind y v)) 0 :=
    ⟨by simp, by intros; ring, fun t _ x y => by rw [← ind_add x, ← ind_add x]; ring, by simp, by simp, by simp⟩
  --> m : Model (fun x => 0) (fun t x x_1 y => t * (ind x_1 v * ind y w + ind x_1 w * ind y v)) 0
  have := fun F G => Model.total (c := 0) (F := F) (G := G) ((zero_mul NLEM).symm ▸ m) (by simp) (facts_pass h)
  --> this : ∀ (F : ℕ → ℤ → ℤ) (G : ℤ → ℤ), (∀ (i : ℕ), Low (fun x => 0) (atoms (fun t x x_1 y => t * (ind x_1 v * ind y w + ind x_1 w * ind y v)) [] []) (fun x => cell x (0 * NLEM) i) (F i)) → Low (fun x => 0) (atoms (fun t x x_1 y => t * (ind x_1 v * ind y w + ind x_1 w * ind y v)) [] []) (fun x => entry x (0 * NLEM) NCELL) G → Nn (fun x => 0) fun t => ∑ i ∈ range NCELL, F i t + G t + 0
  simp only [zero_mul, entry, cell, lt_irrefl, if_true, if_false] at this
  --> this : ∀ (F : ℕ → ℤ → ℤ) (G : ℤ → ℤ), (∀ (i : ℕ), Low (fun x => 0) … (fun x => times x 0 (cw i 0) (cw i 1) 80 (cx i) (cy i) 0) (F i)) → Low (fun x => 0) … (fun x => times x 0 0 8388608 80 1 1 0) G → …
  obtain ⟨C, h⟩ := this _ _ (fun _ => m.times ..) (m.times ..)
  --> C : ℤ
  --> h : ∀ (t : ℤ), 0 ≤ (fun t => ∑ i ∈ range NCELL, (↑(cw i 0) - ↑(cw i 1)) * (t * (ind (bt (cx i)) v * ind (bt (cy i)) w + ind (bt (cx i)) w * ind (bt (cy i)) v)) + (↑0 - ↑8388608) * (t * (ind (bt 1) v * ind (bt 1) w + ind (bt 1) w * ind (bt 1) v)) + 0) t + C * (fun x => 0) t
  have a := h 1; have b := h (-1)
  --> a : 0 ≤ (fun t => ∑ i ∈ range NCELL, (↑(cw i 0) - ↑(cw i 1)) * (t * (ind (bt (cx i)) v * ind (bt (cy i)) w + ind (bt (cx i)) w * ind (bt (cy i)) v)) + (↑0 - ↑8388608) * (t * (ind (bt 1) v * ind (bt 1) w + ind (bt 1) w * ind (bt 1) v)) + 0) 1 + C * (fun x => 0) 1
  --> b : 0 ≤ (fun t => ∑ i ∈ range NCELL, (↑(cw i 0) - ↑(cw i 1)) * (t * (ind (bt (cx i)) v * ind (bt (cy i)) w + ind (bt (cx i)) w * ind (bt (cy i)) v)) + (↑0 - ↑8388608) * (t * (ind (bt 1) v * ind (bt 1) w + ind (bt 1) w * ind (bt 1) v)) + 0) (-1) + C * (fun x => 0) (-1)
  simp only [neg_mul, one_mul, mul_neg, sum_neg_distrib, bt_one, ind_nil, hit] at a b ⊢
  --> a : 0 ≤ ∑ x ∈ range NCELL, (↑(cw x 0) - ↑(cw x 1)) * (ind (bt (cx x)) v * ind (bt (cy x)) w + ind (bt (cx x)) w * ind (bt (cy x)) v) + (↑0 - ↑8388608) * (1 + 1) + 0 + C * 0
  --> b : 0 ≤ -∑ x ∈ range NCELL, (↑(cw x 0) - ↑(cw x 1)) * (ind (bt (cx x)) v * ind (bt (cy x)) w + ind (bt (cx x)) w * ind (bt (cy x)) v) + -((↑0 - ↑8388608) * (1 + 1)) + 0 + C * 0
  --> ⊢ ∑ i ∈ range NCELL, (↑(cw i 0) - ↑(cw i 1)) * (ind (bt (cx i)) v * ind (bt (cy i)) w + ind (bt (cx i)) w * ind (bt (cy i)) v) = 2 ^ 24
  omega

end Up

end

section -- Up.Cell


namespace Up
open Numerics Finset Real

noncomputable def unit := log 2 / 2 ^ 24
theorem unit_pos : 0 < unit := by unfold unit; /-> ⊢ 0 < log 2 / 2 ^ 24 -/ positivity

theorem ex_spec (h : Facts) (a : ℕ) : 2 ^ 62 * exp (-(unit * a)) ≤ ex a := by
  obtain ⟨p, q, -⟩ := h.2.2.2.2.2
  --> p : ∀ i < 131072, 2147483648 * rexp (-(↑i / 4096 * log 2)) ≤ ↑(exa i)
  --> q : ∀ i < 4096, 2147483648 * rexp (-(↑i / 16777216 * log 2)) ≤ ↑(exb i)
  rw [ex, Nat.cast_mul]
  --> ⊢ 2 ^ 62 * rexp (-(unit * ↑a)) ≤ ↑(exa (min (a / 4096) 131071)) * ↑(exb (a % 4096))
  have : 4096 * (min (a / 4096) 131071 : ℕ) + (a % 4096 : ℕ) ≤ (a : ℝ) := by
    have : 4096 * min (a / 4096) 131071 + a % 4096 ≤ a := by omega
    simpa only [Nat.cast_add, Nat.cast_mul, Nat.cast_ofNat] using (Nat.cast_le (α := ℝ)).2 this
  have := unit_pos
  --> this : 0 < unit
  grw [← p _ (by omega), ← q _ (by omega), ← ‹_ ≤ (a : ℝ)›]
  --> ⊢ 2 ^ 62 * rexp (-(unit * (4096 * ↑(min (a / 4096) 131071) + ↑(a % 4096)))) ≤ 2147483648 * rexp (-(↑(min (a / 4096) 131071) / 4096 * log 2)) * (2147483648 * rexp (-(↑(a % 4096) / 16777216 * log 2)))
  rw [mul_mul_mul_comm, ← exp_add, unit]; ring_nf; /-> ⊢ rexp (log 2 * ↑(min (a / 4096) 131071) * (-1 / 4096) + log 2 * ↑(a % 4096) * (-1 / 16777216)) * 4611686018427387904 ≤ rexp (log 2 * ↑(min (a / 4096) 131071) * (-1 / 4096) + log 2 * ↑(a % 4096) * (-1 / 16777216)) * 4611686018427387904 -/ rfl

def Gibbs (w : ℝ) (P : ℕ → ℝ) := ∀ μ : ℕ → ℝ, ∑ k ∈ range 3, exp (μ k) = 1 → 0 ≤ ∑ k ∈ range 3, exp (μ k) * (P k + w * μ k)

theorem gibbs (h : Facts) (p : ℕ → ℕ) (k : ex (p 0) + ex (p 1) + ex (p 2) ≤ 2 ^ 62) : Gibbs 1 (unit * p ·) := fun μ e => by
  --> ⊢ 0 ≤ ∑ k ∈ range 3, rexp (μ k) * ((fun x => unit * ↑(p x)) k + 1 * μ k)
  have (k : ℕ) : exp (μ k) * (-(unit * p k) - μ k + 1) ≤ ex (p k) / 2 ^ 62 := by
    grw [add_one_le_exp, ← ex_spec h]; /-> ⊢ rexp (μ k) * rexp (-(unit * ↑(p k)) - μ k) ≤ 2 ^ 62 * rexp (-(unit * ↑(p k))) / 2 ^ 62 -/ simp [← exp_add]
  rify at k
  --> k : ↑(ex (p 0)) + ↑(ex (p 1)) + ↑(ex (p 2)) ≤ 2 ^ 62
  simp only [sum_range_succ, sum_range_zero] at *
  --> e : 0 + rexp (μ 0) + rexp (μ 1) + rexp (μ 2) = 1
  --> ⊢ 0 ≤ 0 + rexp (μ 0) * (unit * ↑(p 0) + 1 * μ 0) + rexp (μ 1) * (unit * ↑(p 1) + 1 * μ 1) + rexp (μ 2) * (unit * ↑(p 2) + 1 * μ 2)
  linarith [this 0, this 1, this 2]

theorem Gibbs.add {v w P Q} (h : Gibbs v P) (k : Gibbs w Q) : Gibbs (v + w) fun k => P k + Q k := fun μ e =>
  (add_nonneg (h μ e) (k μ e)).trans_eq (by rw [← sum_add_distrib]; congr; ext; /-> x✝ : ℕ  ⊢ rexp (μ x✝) * (P x✝ + v * μ x✝) + rexp (μ x✝) * (Q x✝ + w * μ x✝) = rexp (μ x✝) * ((fun k => P k + Q k) x✝ + (v + w) * μ x✝) -/ ring)

theorem Gibbs.sum {s : Finset ℕ} {P : ℕ → ℕ → ℝ} (h : ∀ i ∈ s, Gibbs 1 (P i)) {w : ℕ → ℝ} (k : ∀ i, 0 ≤ w i) :
    Gibbs (∑ i ∈ s, w i) fun k => ∑ i ∈ s, w i * P i k := fun μ e =>
  (sum_nonneg fun i hi => mul_nonneg (k i) (h i hi μ e)).trans_eq <| by
    --> ⊢ ∑ i ∈ s, w i * ∑ k ∈ range 3, rexp (μ k) * (P i k + 1 * μ k) = ∑ k ∈ range 3, rexp (μ k) * ((fun k => ∑ i ∈ s, w i * P i k) k + (∑ i ∈ s, w i) * μ k)
    simp only [sum_mul, ← sum_add_distrib, mul_sum]; rw [sum_comm]; congr! 2; /-> x✝¹ : ℕ;  a✝¹ : x✝¹ ∈ range 3;  x✝ : ℕ;  a✝ : x✝ ∈ s  ⊢ w x✝ * (rexp (μ x✝¹) * (P x✝ x✝¹ + 1 * μ x✝¹)) = rexp (μ x✝¹) * (w x✝ * P x✝ x✝¹ + w x✝ * μ x✝¹) -/ ring

theorem Gibbs.kraft {w P} (h : Gibbs w P) (k : 1 ≤ w) : ∑ k ∈ range 3, exp (-P k) ≤ 1 := by
  set Z := ∑ k ∈ range 3, exp (-P k)
  --> ⊢ Z ≤ 1
  have z : 0 < Z := sum_pos (by simp [exp_pos]) (by simp)
  have e : ∑ k ∈ range 3, exp (-P k - log Z) = 1 := by simp only [exp_sub, exp_log z, ← sum_div]; /-> ⊢ (∑ i ∈ range 3, rexp (-P i)) / Z = 1 -/ exact div_self z.ne'
  rw [← log_nonpos_iff z.le, ← neg_nonneg, ← one_mul (-_), ← e, sum_mul]
  --> ⊢ 0 ≤ ∑ i ∈ range 3, rexp (-P i - log Z) * -log Z
  refine (h _ e).trans ?_
  --> ⊢ ∑ k ∈ range 3, rexp (-P k - log Z) * (P k + w * (-P k - log Z)) ≤ ∑ i ∈ range 3, rexp (-P i - log Z) * -log Z
  gcongr with i hi
  --> i : ℕ;  hi : i ∈ range 3  ⊢ P i + w * (-P i - log Z) ≤ -log Z
  have : -P i ≤ log Z := (le_log_iff_exp_le z).2 (single_le_sum (fun k _ => exp_nonneg (-P k)) hi)
  nlinarith

theorem cell_spec (h : Facts) (i) (hi : i ∈ range NCELL) : ∃ p q : ℕ → ℕ → ℕ, ∀ j < 3, (∀ k < 3,
    cw i 0 * (p j k + q k j) + 33554432 * (2147483648 + j * k / 4 * cw i 1) ≤ 33554432 * (cz i 0 k + cz i 1 j + j * k / 4 * cw i 0)) ∧
    Gibbs 1 (unit * p j ·) ∧ Gibbs 1 (unit * q j ·) := by
  have := h.2.2.2.2.2.2.2.1 i (mem_range.1 hi)
  --> this : cellok i = 0
  simp only [cellok, kraft, sum_eq_zero_iff, Nat.add_eq_zero_iff, Nat.sub_eq_zero_iff_le, mem_range] at this
  refine ⟨fun j k => pick (cp i (hint i) 0 k) j, fun j k => pick (cp i (hint i) 1 k) j, fun j hj => ?_⟩
  --> j : ℕ;  hj : j < 3
  --> ⊢ (∀ k < 3, cw i 0 * ((fun j k => pick (cp i (hint i) 0 k) j) j k + (fun j k => pick (cp i (hint i) 1 k) j) k j) + … ≤ …) ∧ (Gibbs 1 fun x => unit * ↑((fun j k => pick (cp i (hint i) 0 k) j) j x)) ∧ Gibbs 1 fun x => unit * ↑((fun j k => pick (cp i (hint i) 1 k) j) j x)
  obtain ⟨⟨a, b⟩, c⟩ := this j hj
  --> a : ex (pick (if True then cp i (hint i) 0 0 else if 0 = 1 then cp i (hint i) 0 1 else cp i (hint i) 0 2) j) + ex (pick (if 1 = 0 then cp i (hint i) 0 0 else if True then cp i (hint i) 0 1 else cp i (hint i) 0 2) j) + ex (pick (if 2 = 0 then cp i (hint i) 0 0 else if 2 = 1 then cp i (hint i) 0 1 else cp i (hint i) 0 2) j) ≤ 4611686018427387904
  --> b : ex (pick (if True then cp i (hint i) 1 0 else if 0 = 1 then cp i (hint i) 1 1 else cp i (hint i) 1 2) j) + ex (pick (if 1 = 0 then cp i (hint i) 1 0 else if True then cp i (hint i) 1 1 else cp i (hint i) 1 2) j) + ex (pick (if 2 = 0 then cp i (hint i) 1 0 else if 2 = 1 then cp i (hint i) 1 1 else cp i (hint i) 1 2) j) ≤ 4611686018427387904
  refine ⟨fun k hk => ?_, gibbs h _ a, gibbs h _ b⟩
  --> k : ℕ;  hk : k < 3
  --> ⊢ cw i 0 * ((fun j k => pick (cp i (hint i) 0 k) j) j k + (fun j k => pick (cp i (hint i) 1 k) j) k j) + 33554432 * (2147483648 + j * k / 4 * cw i 1) ≤ 33554432 * (cz i 0 k + cz i 1 j + j * k / 4 * cw i 0)
  have := c k hk
  interval_cases j <;> interval_cases k <;> exact this

noncomputable def zeta (k v w) := ∑ i ∈ range NCELL, ((cz i 0 k - 2 ^ 30) * hit i v w + (cz i 1 k - 2 ^ 30) * hit i w v)

theorem codes (h : Facts) : ∃ P : List Sy → List Sy → ℕ → ℕ → ℝ, ∀ v w, ∀ j < 3, ∑ k ∈ range 3, exp (-P v w j k) ≤ 1 ∧
    ∀ k < 3, P v w j k + P w v k j ≤ 2 * unit * (zeta k v w + zeta j w v + (j * k / 4 : ℕ) * 2 ^ 24) := by
  choose! p q s using cell_spec h
  --> p q : ℕ → ℕ → ℕ → ℕ
  --> s : ∀ i ∈ range NCELL, ∀ j < 3, (∀ k < 3, cw i 0 * (p i j k + q i k j) + 33554432 * (2147483648 + j * k / 4 * cw i 1) ≤ 33554432 * (cz i 0 k + cz i 1 j + j * k / 4 * cw i 0)) ∧ (Gibbs 1 fun x => unit * ↑(p i j x)) ∧ Gibbs 1 fun x => unit * ↑(q i j x)
  have n (v w i) : (0 : ℝ) ≤ hit i v w := by unfold hit ind; /-> ⊢ 0 ≤ ↑((if Mt (bt (cx i)) (bits 11 v) then 1 else 0) * if Mt (bt (cy i)) (bits 11 w) then 1 else 0) -/ positivity
  have m (v w i) : (0 : ℝ) ≤ cw i 0 * hit i v w / 2 ^ 24 := by have := n v w i; /-> this : 0 ≤ ↑(hit i v w) -/ positivity
  refine ⟨fun v w j k => ∑ i ∈ range NCELL, cw i 0 * hit i v w / 2 ^ 24 * (unit * p i j k) +
    ∑ i ∈ range NCELL, cw i 0 * hit i w v / 2 ^ 24 * (unit * q i j k), fun v w j hj => ?_⟩
  --> v w : List Sy;  j : ℕ;  hj : j < 3  ⊢ (long)
  have e := weights h v w
  --> e : ∑ i ∈ range NCELL, (↑(cw i 0) - ↑(cw i 1)) * (hit i v w + hit i w v) = 2 ^ 24  ⊢ (long)
  rify at e
  --> e : ∑ x ∈ range NCELL, (↑(cw x 0) - ↑(cw x 1)) * (↑(hit x v w) + ↑(hit x w v)) = 2 ^ 24  ⊢ (long)
  refine ⟨((Gibbs.sum (fun i hi => (s i hi j hj).2.1) (m v w)).add (.sum (fun i hi => (s i hi j hj).2.2) (m w v))).kraft ?_, fun k hk => ?_⟩
  --> ⊢ 1 ≤ ∑ i ∈ range NCELL, ↑(cw i 0) * ↑(hit i v w) / 2 ^ 24 + ∑ i ∈ range NCELL, ↑(cw i 0) * ↑(hit i w v) / 2 ^ 24
  · rw [← sum_div, ← sum_div, ← add_div, one_le_div (by simp), ← e, ← sum_add_distrib]
    --> ⊢ ∑ x ∈ range NCELL, (↑(cw x 0) - ↑(cw x 1)) * (↑(hit x v w) + ↑(hit x w v)) ≤ ∑ x ∈ range NCELL, (↑(cw x 0) * ↑(hit x v w) + ↑(cw x 0) * ↑(hit x w v))
    gcongr with i
    --> i : ℕ;  a✝ : i ∈ range NCELL
    --> ⊢ (↑(cw i 0) - ↑(cw i 1)) * (↑(hit i v w) + ↑(hit i w v)) ≤ ↑(cw i 0) * ↑(hit i v w) + ↑(cw i 0) * ↑(hit i w v)
    rw [← mul_add]; /-> ⊢ (↑(cw i 0) - ↑(cw i 1)) * (↑(hit i v w) + ↑(hit i w v)) ≤ ↑(cw i 0) * (↑(hit i v w) + ↑(hit i w v)) -/ exact mul_le_mul_of_nonneg_right (by simp) (add_nonneg (n ..) (n ..))
  --> k : ℕ;  hk : k < 3
  --> ⊢ (fun v w j k => ∑ i ∈ range NCELL, ↑(cw i 0) * ↑(hit i v w) / 2 ^ 24 * (unit * ↑(p i j k)) + ∑ i ∈ range NCELL, ↑(cw i 0) * ↑(hit i w v) / 2 ^ 24 * (unit * ↑(q i j k))) v w j k + (fun v w j k => ∑ i ∈ range NCELL, ↑(cw i 0) * ↑(hit i v w) / 2 ^ 24 * (unit * ↑(p i j k)) + ∑ i ∈ range NCELL, ↑(cw i 0) * ↑(hit i w v) / 2 ^ 24 * (unit * ↑(q i j k))) w v k j ≤ …
  nth_rw 5 [← e]
  --> ⊢ … ≤ 2 * unit * (↑(zeta k v w) + ↑(zeta j w v) + ↑(j * k / 4) * ∑ x ∈ range NCELL, (↑(cw x 0) - ↑(cw x 1)) * (↑(hit x v w) + ↑(hit x w v)))
  simp only [zeta, Int.cast_sum, ← sum_add_distrib, mul_sum]
  refine sum_le_sum fun i hi => ?_
  --> i : ℕ;  hi : i ∈ range NCELL
  --> ⊢ … + … + (↑(cw i 0) * ↑(hit i w v) / 2 ^ 24 * (unit * ↑(p i k j)) + ↑(cw i 0) * ↑(hit i v w) / 2 ^ 24 * (unit * ↑(q i k j))) ≤ 2 * unit * (↑((↑(cz i 0 k) - 2 ^ 30) * hit i v w + (↑(cz i 1 k) - 2 ^ 30) * hit i w v) + ↑((↑(cz i 0 j) - 2 ^ 30) * hit i w v + (↑(cz i 1 j) - 2 ^ 30) * hit i v w) + ↑(j * k / 4) * ((↑(cw i 0) - ↑(cw i 1)) * (↑(hit i v w) + ↑(hit i w v))))
  have a := mul_le_mul_of_nonneg_left (Nat.cast_le.2 ((s i hi j hj).1 k hk)) (mul_nonneg unit_pos.le (n v w i))
  --> a : unit * ↑(hit i v w) * ↑(cw i 0 * (p i j k + q i k j) + 33554432 * (2147483648 + j * k / 4 * cw i 1)) ≤ unit * ↑(hit i v w) * ↑(33554432 * (cz i 0 k + cz i 1 j + j * k / 4 * cw i 0))
  have b := mul_le_mul_of_nonneg_left (Nat.cast_le.2 ((s i hi k hk).1 j hj)) (mul_nonneg unit_pos.le (n w v i))
  --> b : unit * ↑(hit i w v) * ↑(cw i 0 * (p i k j + q i j k) + 33554432 * (2147483648 + k * j / 4 * cw i 1)) ≤ unit * ↑(hit i w v) * ↑(33554432 * (cz i 0 j + cz i 1 k + k * j / 4 * cw i 0))
  rw [mul_comm k] at b
  --> b : unit * ↑(hit i w v) * ↑(cw i 0 * (p i k j + q i j k) + 33554432 * (2147483648 + j * k / 4 * cw i 1)) ≤ unit * ↑(hit i w v) * ↑(33554432 * (cz i 0 j + cz i 1 k + j * k / 4 * cw i 0))
  generalize j * k / 4 = x at *
  --> x : ℕ
  --> a : unit * ↑(hit i v w) * ↑(cw i 0 * (p i j k + q i k j) + 33554432 * (2147483648 + x * cw i 1)) ≤ unit * ↑(hit i v w) * ↑(33554432 * (cz i 0 k + cz i 1 j + x * cw i 0))
  --> b : unit * ↑(hit i w v) * ↑(cw i 0 * (p i k j + q i j k) + 33554432 * (2147483648 + x * cw i 1)) ≤ unit * ↑(hit i w v) * ↑(33554432 * (cz i 0 j + cz i 1 k + x * cw i 0))
  --> ⊢ … ≤ 2 * unit * (… + ↑x * …)
  push_cast at a b ⊢
  --> a : unit * ↑(hit i v w) * (↑(cw i 0) * (↑(p i j k) + ↑(q i k j)) + 33554432 * (2147483648 + ↑x * ↑(cw i 1))) ≤ unit * ↑(hit i v w) * (33554432 * (↑(cz i 0 k) + ↑(cz i 1 j) + ↑x * ↑(cw i 0)))
  --> b : unit * ↑(hit i w v) * (↑(cw i 0) * (↑(p i k j) + ↑(q i j k)) + 33554432 * (2147483648 + ↑x * ↑(cw i 1))) ≤ unit * ↑(hit i w v) * (33554432 * (↑(cz i 0 j) + ↑(cz i 1 k) + ↑x * ↑(cw i 0)))
  --> ⊢ … ≤ 2 * unit * ((↑(cz i 0 k) - 1073741824) * ↑(hit i v w) + (↑(cz i 1 k) - 1073741824) * ↑(hit i w v) + ((↑(cz i 0 j) - 1073741824) * ↑(hit i w v) + (↑(cz i 1 j) - 1073741824) * ↑(hit i v w)) + …)
  linarith

end Up

end

section -- Up.Laws


namespace Up
open Numerics Finset

def tally (f : List Sy → ℤ) : List Sy → ℤ | [] => 0 | s :: r => f (s :: r) + tally f r

theorem tally_le {f} (h : ∀ w, f w = 0 ∨ f w = 1) (w) : 0 ≤ tally f w ∧ tally f w ≤ w.length := by
  induction w <;> grind [tally]

def la : ℕ → Kd → ℤ × ℤ
  | 16, .mv true => (0, 1)
  | 17, .mv true | 18, .mv true | 21, .mv false | 21, .ins .P => (-1, 0)
  | 19, .ins _ | 20, .ins .P => (1, 0)
  | _, _ => (0, 0)

def Law (i : ℕ) (I f : List Sy → ℤ) := ∀ k w w', Fw k w w' → tally f w' - tally f w = (la i k).1 * I w + (la i k).2 * I w'

theorem ind_top {x s} (u r) (h : ¬(x <+: code 11 s ∨ code 11 s <+: x)) : ind (x ++ u) (s :: r) = 0 :=
  if_neg fun m => h (((mt_append ..).1 m).1.comp (mt_self ..))

theorem laws {i} (h : 16 ≤ i) (h' : i < 22) (u) (hu : 19 ≤ i → u = []) :
    ∃ f, (∀ w, f w = 0 ∨ f w = 1) ∧ Law i (ind (bt (lawx i) ++ u)) f := by
  have z (i) (l : List Sy) (h : ∀ s ∉ l, ¬(bt (lawx i) <+: code 11 s ∨ code 11 s <+: bt (lawx i))) (s r) (k : s ∉ l) :=
    ind_top u r (h s k)
  --> z : ∀ (i : ℕ) (l : List Sy), (∀ s ∉ l, ¬(bt (lawx i) <+: code 11 s ∨ code 11 s <+: bt (lawx i))) → ∀ (s : Sy) (r : List Sy), s ∉ l → ind (bt (lawx i) ++ u) (s :: r) = 0
  have : ∀ s : Sy, s.hs → bt (lawx 21) <+: code 11 s := by decide +kernel
  have o (s : Sy) (r) (h : s.hs) : ind (bt (lawx 21)) (s :: r) = 1 := by
    obtain ⟨_, e⟩ := this s h
    --> e : bt (lawx 21) ++ w✝ = code 11 s
    rw [ind, bits, ← e, List.append_assoc, if_pos (mt_self ..)]
  clear this
  interval_cases i
  --> h : 16 ≤ 16;  h' : 16 < 22;  hu : 19 ≤ 16 → u = []
  --> ⊢ ∃ f, (∀ (w : List Sy), f w = 0 ∨ f w = 1) ∧ Law 16 (ind (bt (lawx 16) ++ u)) f
  on_goal 1 => replace z := z 16 [.V] (by decide +kernel); refine ⟨_, ind_01 (bt (lawx 16) ++ u), ?_⟩
  on_goal 2 => replace z := z 17 [.G] (by decide +kernel); refine ⟨_, ind_01 (bt (lawx 17) ++ u), ?_⟩
  on_goal 3 => replace z := z 18 [.g] (by decide +kernel); refine ⟨_, ind_01 (bt (lawx 18) ++ u), ?_⟩
  --> z : ∀ (s : Sy) (r : List Sy), s ∉ [Sy.V] → ind (bt (lawx 16) ++ u) (s :: r) = 0
  --> ⊢ Law 16 (ind (bt (lawx 16) ++ u)) (ind (bt (lawx 16) ++ u))
  iterate 3
    clear o
    generalize ind _ = I at *
    intro k w w' f
    induction f with
    | @push b | @pop b => cases b <;> simp [tally, la] <;> grind [Sy.on]
    | _ => simp [tally, la] at * <;> grind
  --> h : 16 ≤ 19;  h' : 19 < 22;  hu : 19 ≤ 19 → u = []
  --> ⊢ ∃ f, (∀ (w : List Sy), f w = 0 ∨ f w = 1) ∧ Law 19 (ind (bt (lawx 19) ++ u)) f
  on_goal 1 => clear z o; refine ⟨fun w => if (top w).Us then 1 else 0, by grind, ?_⟩
  on_goal 2 => clear z o; refine ⟨fun w => if top w = .P then 1 else 0, by grind, ?_⟩
  --> ⊢ Law 19 (ind (bt (lawx 19) ++ u)) fun w => if (top w).Us then 1 else 0
  iterate 2
    rw [hu (by simp), show lawx _ = 1 by decide +kernel]
    intro k w w' f
    induction f with
    | U _ e => rcases e with rfl | rfl <;> simp +decide [tally, la]
    | _ => simp only [tally, top_cons, bt_one, List.append_nil, ind_nil] at * <;> grind [la]
  --> h : 16 ≤ 21;  h' : 21 < 22;  hu : 19 ≤ 21 → u = []
  --> ⊢ ∃ f, (∀ (w : List Sy), f w = 0 ∨ f w = 1) ∧ Law 21 (ind (bt (lawx 21) ++ u)) f
  replace z := z 21 [.h, .t, .W] (by decide +kernel)
  --> z : ∀ (s : Sy) (r : List Sy), s ∉ [Sy.h, Sy.t, Sy.W] → ind (bt (lawx 21) ++ u) (s :: r) = 0
  refine ⟨fun w => if (top w).hs then 1 else 0, by grind, fun k w w' f => ?_⟩
  --> k : Kd;  w w' : List Sy;  f : Fw k w w'
  --> ⊢ tally (fun w => if (top w).hs then 1 else 0) w' - tally (fun w => if (top w).hs then 1 else 0) w = (la 21 k).1 * ind (bt (lawx 21) ++ u) w + (la 21 k).2 * ind (bt (lawx 21) ++ u) w'
  simp only [hu (by simp), List.append_nil] at z ⊢
  --> z : ∀ (s : Sy) (r : List Sy), s ∉ [Sy.h, Sy.t, Sy.W] → ind (bt (lawx 21)) (s :: r) = 0
  --> ⊢ … = (la 21 k).1 * ind (bt (lawx 21)) w + (la 21 k).2 * ind (bt (lawx 21)) w'
  generalize ind _ = I at *
  --> I : List Sy → ℤ;  o : ∀ (s : Sy) (r : List Sy), s.hs → I (s :: r) = 1
  --> z : ∀ (s : Sy) (r : List Sy), s ∉ [Sy.h, Sy.t, Sy.W] → I (s :: r) = 0
  --> ⊢ … = (la 21 k).1 * I w + (la 21 k).2 * I w'
  have l (v) : la 21 (.ins v) = (if v = .P then -1 else 0, 0) := by cases v <;> rfl
  induction f with
  | @push b | @pop b => cases b <;> simp [tally, la] <;> grind (splits := 40) [Sy.on]
  | run x x' f =>
    --> v✝ x x' : Sy;  f : Fw (Kd.ins v✝) w✝ w'✝;  a✝² : x.Hs ∧ x' = Sy.T ∨ x.hs ∧ x' = Sy.t
    --> a✝¹ : x.on (top w✝);  a✝ : x'.on (top w'✝)
    --> a_ih✝ : tally (fun w => if (top w).hs then 1 else 0) w'✝ - tally (fun w => if (top w).hs then 1 else 0) w✝ = (la 21 (Kd.ins v✝)).1 * I w✝ + (la 21 (Kd.ins v✝)).2 * I w'✝
    --> ⊢ tally … (x' :: w'✝) - tally … (x :: w✝) = (la 21 (Kd.ins v✝)).1 * I (x :: w✝) + (la 21 (Kd.ins v✝)).2 * I (x' :: w'✝)
    have := f.topI
    --> this : TopI v✝ (top w✝) (top w'✝)
    obtain ⟨⟨s, r, rfl⟩, -⟩ := f.ne
    --> s : Sy;  r : List Sy;  f : Fw (Kd.ins v✝) (s :: r) w'✝;  a✝ : x.on (top (s :: r))
    --> a_ih✝ : … - tally … (s :: r) = (la 21 (Kd.ins v✝)).1 * I (s :: r) + (la 21 (Kd.ins v✝)).2 * I w'✝
    --> this : TopI v✝ (top (s :: r)) (top w'✝)
    --> ⊢ … - tally … (x :: s :: r) = (la 21 (Kd.ins v✝)).1 * I (x :: s :: r) + …
    simp only [tally, l] at *; /-> l : ∀ (v : Sy), True;  a_ih✝ : … - ((if (top (s :: r)).hs then 1 else 0) + tally … r) = (if v✝ = Sy.P then -1 else 0) * I (s :: r) + 0 * I w'✝  ⊢ (if (top (x' :: w'✝)).hs then 1 else 0) + tally … w'✝ - ((if (top (x :: s :: r)).hs then 1 else 0) + ((if (top (s :: r)).hs then 1 else 0) + tally … r)) = (if v✝ = Sy.P then -1 else 0) * I (x :: s :: r) + 0 * I (x' :: w'✝) -/ grind (splits := 60) [Sy.on]
  | _ => simp [tally, l] <;> grind [Sy.on]

def Op.co (i : ℕ) : Op → ℤ × ℤ | nop => 0 | fw k => -la i k | bw k => (la i k).swap

theorem Law.op {i I f v w} (h : Law i I f) {o : Op} (r : o.rel v w) : (o.co i).1 * I v + (o.co i).2 * I w = tally f v - tally f w := by
  cases o
  --> r : Op.nop.rel v w  ⊢ (Op.co i Op.nop).1 * I v + (Op.co i Op.nop).2 * I w = tally f v - tally f w
  · cases r; /-> ⊢ (Op.co i Op.nop).1 * I v + (Op.co i Op.nop).2 * I v = tally f v - tally f v -/ simp [Op.co]
  --> k✝ : Kd;  r : (Op.fw k✝).rel v w
  --> ⊢ (Op.co i (Op.fw k✝)).1 * I v + (Op.co i (Op.fw k✝)).2 * I w = tally f v - tally f w
  all_goals have := h _ _ _ r; simp [Op.co]; linarith

noncomputable def Link.at (k : Link) (c : ℕ → ℤ) (x y) := c (4 * k.i) * (ind x k.v * ind y k.w) + c (4 * k.i + 1) * (ind x k.v' * ind y k.w') +
  c (4 * k.i + 2) * (ind x k.w' * ind y k.v') + c (4 * k.i + 3) * (ind x k.w * ind y k.v)

noncomputable def lw (i e : ℕ) : ℤ := law (80 * i + e) - 1
def Ct.is (c : Ct) (i : ℕ) : ℤ := if c.ctorIdx = i then 1 else 0

theorem lw_lo : ∀ i < 16, ∀ r < 20, lw i (4 * r) = (rule r).c.is i ∧ lw i (4 * r + 1) = -(rule r).c'.is i ∧
    lw i (4 * r + 2) = (rule r).c'.mir.is i ∧ lw i (4 * r + 3) = -(rule r).c.mir.is i := by decide +kernel

theorem lw_hi : ∀ i ∈ Ico 16 22, ∀ r < 20, lw i (4 * r) = ((rule r).l.co i).1 ∧ lw i (4 * r + 1) = ((rule r).l.co i).2 ∧
    lw i (4 * r + 2) = -((rule r).r.co i).2 ∧ lw i (4 * r + 3) = -((rule r).r.co i).1 := by decide +kernel

def Cf.len (X : Cf) : ℤ := 1 + X.2.1.length + X.2.2.length
def odd (Ψ : Cf → ℤ) (X : Cf) := Ψ X - Ψ X.mir

theorem potential {i} (h : i < 22) (u v) (hu : 19 ≤ i → u = []) (hv : 16 ≤ i → v = []) :
    ∃ Ψ : Cf → ℤ, (∀ X, 0 ≤ Ψ X ∧ Ψ X ≤ X.len) ∧ ∀ k : Link, k.i < 20 → k.at (lw i) (bt (lawx i) ++ u) v = odd Ψ k.src - odd Ψ k.tgt := by
  rcases lt_or_ge i 16 with c | c
  --> c : i < 16
  · generalize _ ++ u = x
    --> x : List Bool
    --> ⊢ ∃ Ψ, (∀ (X : Cf), 0 ≤ Ψ X ∧ Ψ X ≤ X.len) ∧ ∀ (k : Link), k.i < 20 → k.at (lw i) x v = odd Ψ k.src - odd Ψ k.tgt
    refine ⟨fun X => X.1.is i * (ind x X.2.1 * ind v X.2.2), fun X => by grind [Ct.is, ind, Cf.len], fun k hk => ?_⟩
    --> k : Link;  hk : k.i < 20
    --> ⊢ k.at (lw i) x v = odd (fun X => X.1.is i * (ind x X.2.1 * ind v X.2.2)) k.src - odd (fun X => X.1.is i * (ind x X.2.1 * ind v X.2.2)) k.tgt
    simp only [Link.at, lw_lo i c _ hk, odd, Link.src, Link.tgt, Cf.mir]; /-> ⊢ (rule k.i).c.is i * (ind x k.v * ind v k.w) + -(rule k.i).c'.is i * (ind x k.v' * ind v k.w') + (rule k.i).c'.mir.is i * (ind x k.w' * ind v k.v') + -(rule k.i).c.mir.is i * (ind x k.w * ind v k.v) = (rule k.i).c.is i * (ind x k.v * ind v k.w) - (rule k.i).c.mir.is i * (ind x k.w * ind v k.v) - ((rule k.i).c'.is i * (ind x k.v' * ind v k.w') - (rule k.i).c'.mir.is i * (ind x k.w' * ind v k.v')) -/ ring
  --> c : 16 ≤ i
  obtain ⟨f, b, l⟩ := laws c h u hu
  --> f : List Sy → ℤ;  b : ∀ (w : List Sy), f w = 0 ∨ f w = 1;  l : Law i (ind (bt (lawx i) ++ u)) f
  refine ⟨fun X => tally f X.2.1, fun X => by have := tally_le b X.2.1; grind [Cf.len], fun k hk => ?_⟩
  --> k : Link;  hk : k.i < 20
  --> ⊢ k.at (lw i) (bt (lawx i) ++ u) v = odd (fun X => tally f X.2.1) k.src - odd (fun X => tally f X.2.1) k.tgt
  simp only [Link.at, lw_hi i (mem_Ico.2 ⟨c, h⟩) _ hk, odd, Link.src, Link.tgt, Cf.mir, hv c, ind_nil]
  --> ⊢ (Op.co i (rule k.i).l).1 * (ind (bt (lawx i) ++ u) k.v * 1) + (Op.co i (rule k.i).l).2 * (ind (bt (lawx i) ++ u) k.v' * 1) + -(Op.co i (rule k.i).r).2 * (ind (bt (lawx i) ++ u) k.w' * 1) + -(Op.co i (rule k.i).r).1 * (ind (bt (lawx i) ++ u) k.w * 1) = tally f k.v - tally f k.w - (tally f k.v' - tally f k.w')
  linear_combination l.op k.l - l.op k.r

structure Traj where
  ks : List {k : Link // k.i < 20}
  (X Y : Cf)
  tel : ∀ Ψ, (ks.map fun k => odd Ψ k.1.src - odd Ψ k.1.tgt).sum = odd Ψ X - odd Ψ Y

def Traj.len (t : Traj) := t.X.len + t.Y.len
noncomputable def Link.m (k : Link) : Meas := fun c => k.at (co c ·)
noncomputable def Traj.m (t : Traj) : Meas := fun c x y => (t.ks.map (·.1.m c x y)).sum

theorem ctl_ok : ∀ e < 80, ctl e < 16 ∧ 80 + ctl (mir e) = mir (80 + ctl e) := by decide +kernel
theorem mir_mir : Function.Involutive mir := fun c => by unfold mir; split_ifs <;> omega

theorem Link.m_mono (k : Link) (c x y u v) : k.m c (x ++ u) (y ++ v) ≤ k.m c x y := by
  unfold Link.m Link.at; gcongr <;> first | apply ind_nonneg | apply ind_mono

theorem Traj.m_mono (t : Traj) (c x y u v) : t.m c (x ++ u) (y ++ v) ≤ t.m c x y :=
  List.sum_le_sum fun _ _ => Link.m_mono ..

theorem Traj.sum_term (t : Traj) (s l u v) : ∑ j ∈ s, term t.m l u v j = (t.ks.map fun k => ∑ j ∈ s, term k.1.m l u v j).sum := by
  unfold term Traj.m
  --> ⊢ ∑ j ∈ s, sg (tsg l j) * (List.map (fun x => (↑x).m (tsp l j) (bt (txp l j) ++ u) (bt (typ l j) ++ v)) t.ks).sum = (List.map (fun k => ∑ j ∈ s, sg (tsg l j) * (↑k).m (tsp l j) (bt (txp l j) ++ u) (bt (typ l j) ++ v)) t.ks).sum
  induction t.ks with
  --> ⊢ ∑ j ∈ s, sg (tsg l j) * (List.map … []).sum = (List.map … []).sum
  | nil => simp
  --> head✝ : { k // k.i < 20 };  tail✝ : List { k // k.i < 20 }
  --> ih : ∑ j ∈ s, sg (tsg l j) * (List.map (fun x => (↑x).m (tsp l j) (bt (txp l j) ++ u) (bt (typ l j) ++ v)) tail✝).sum = (List.map (fun k => ∑ j ∈ s, sg (tsg l j) * (↑k).m (tsp l j) (bt (txp l j) ++ u) (bt (typ l j) ++ v)) tail✝).sum
  --> ⊢ ∑ j ∈ s, sg (tsg l j) * (List.map … (head✝ :: tail✝)).sum = (List.map … (head✝ :: tail✝)).sum
  | cons _ _ ih => simp only [List.map_cons, List.sum_cons, mul_add, sum_add_distrib, ih]

theorem Link.m_low (k : Link) {c} (h : c < 80) (x y) : k.m c x y = if k.i = c / 4 then
    2 * if c % 4 = 0 then ind x k.v * ind y k.w else if c % 4 = 1 then ind x k.v' * ind y k.w' else
      if c % 4 = 2 then ind x k.w' * ind y k.v' else ind x k.w * ind y k.v else 0 := by
  have (e : ℕ) : (co c e : ℤ) = if c = e then 2 else 0 := by grind [co]
  simp only [Link.m, Link.at, this]; /-> ⊢ (if c = 4 * k.i then 2 else 0) * (ind x k.v * ind y k.w) + (if c = 4 * k.i + 1 then 2 else 0) * (ind x k.v' * ind y k.w') + (if c = 4 * k.i + 2 then 2 else 0) * (ind x k.w' * ind y k.v') + (if c = 4 * k.i + 3 then 2 else 0) * (ind x k.w * ind y k.v) = … -/ grind (splits := 40)

theorem model (h : Facts) {lim} (hl : lim ≤ NLEM) (ih : ∀ l < lim, Holds Traj.len Traj.m l) : Model Traj.len Traj.m lim where
  big t c x y := by
    --> ⊢ t.m (min c 127) x y = t.m c x y
    have : ∀ e < 80, co (min c 127) e = co c e := fun e h => by have := (ctl_ok e h).1; /-> e : ℕ;  h : e < 80;  this : ctl e < 16  ⊢ co (min c 127) e = co c e -/ grind [co]
    unfold Traj.m; congr 2; ext ⟨k, h⟩
    --> k : Link;  h : k.i < 20  ⊢ (↑⟨k, h⟩).m (min c 127) x y = (↑⟨k, h⟩).m c x y
    simp (disch := omega) only [Link.m, Link.at, this]
  sym t c x y := by
    --> ⊢ t.m (mir c) y x = t.m c x y
    have : ∀ e < 80, co (mir c) e = co c (mir e) := fun e h => by simp only [co, (ctl_ok e h).2, mir_mir.eq_iff]
    have m : ∀ i < 20, mir (4 * i) = 4 * i + 3 ∧ mir (4 * i + 1) = 4 * i + 2 ∧ mir (4 * i + 2) = 4 * i + 1 ∧ mir (4 * i + 3) = 4 * i := by decide
    unfold Traj.m; congr 2; ext ⟨k, h⟩
    --> k : Link;  h : k.i < 20  ⊢ (↑⟨k, h⟩).m (mir c) y x = (↑⟨k, h⟩).m c x y
    simp (disch := omega) only [Link.m, Link.at, this, m _ h]; /-> ⊢ ↑(co c (4 * k.i + 3)) * (ind y k.v * ind x k.w) + ↑(co c (4 * k.i + 2)) * (ind y k.v' * ind x k.w') + ↑(co c (4 * k.i + 1)) * (ind y k.w' * ind x k.v') + ↑(co c (4 * k.i)) * (ind y k.w * ind x k.v) = ↑(co c (4 * k.i)) * (ind x k.v * ind y k.w) + ↑(co c (4 * k.i + 1)) * (ind x k.v' * ind y k.w') + ↑(co c (4 * k.i + 2)) * (ind x k.w' * ind y k.v') + ↑(co c (4 * k.i + 3)) * (ind x k.w * ind y k.v) -/ ring
  add t c x y := by
    --> ⊢ t.m c (x ++ [false]) y + t.m c (x ++ [true]) y = t.m c x y
    simp only [Traj.m, ← List.sum_map_add]; congr 2; ext k
    --> k : { k // k.i < 20 }  ⊢ (↑k).m c (x ++ [false]) y + (↑k).m c (x ++ [true]) y = (↑k).m c x y
    simp only [Link.m, Link.at, ← ind_add x]; ring
  pos _ t c x y := List.sum_nonneg (List.forall_mem_map.2 fun k _ => by simp only [Link.m, Link.at, ind]; positivity)
  null _ t c x y u v h := (t.m_mono ..).trans_eq <| List.sum_eq_zero <| List.forall_mem_map.2 fun k _ => by
    --> ⊢ (↑k).m c (bt x) (bt y) = 0
    have s {v w} : Good v w → Good w v := fun ⟨_, _, _, p, q⟩ => good q p
    simp [Link.m, Link.at, k.1.p.null h, k.1.q.null h, (s k.1.p).null h, (s k.1.q).null h]
  lem l k := ⟨ih l k, h.1 l (k.trans_le hl)⟩

theorem rule_ok : ∀ i < 20, opOf (opn (2 * i)) = (rule i).l ∧ opOf (opn (2 * i + 1)) = (rule i).r := by decide +kernel
theorem gd_ok : ∀ i < 20, ∀ a b : Sy, ((rule i).g a b → gd (121 * (2 * i + 0) + 11 * a.ix + b.ix) ≠ 0) ∧
    ((rule i).g' a b → gd (121 * (2 * i + 1) + 11 * a.ix + b.ix) ≠ 0) := by decide +kernel

theorem holds (h : Facts) (l) (hl : l < NLEM) : Holds Traj.len Traj.m l := by
  induction l using Nat.strong_induction_on with | _ l ih
  --> ih : ∀ m < l, m < NLEM → Holds Traj.len Traj.m m
  have m := model h hl.le fun k hk => ih k hk (hk.trans hl)
  --> m : Model Traj.len Traj.m l
  intro u v hu hv
  --> u v : List Bool;  hu : opx l = 0 → u = [];  hv : opy l = 0 → v = []
  --> ⊢ Nn Traj.len fun t => -∑ j ∈ range (tn l + 1), term t.m l u v j
  have z (h : ∀ k : Link, k.i < 20 → ∑ j ∈ range (tn l + 1), term k.m l u v j = 0) :
      Nn Traj.len fun t => -∑ j ∈ range (tn l + 1), term t.m l u v j :=
    .of fun t => by rw [t.sum_term, List.sum_eq_zero (List.forall_mem_map.2 fun k _ => h _ (Subtype.prop k))]; /-> h : ∀ (k : Link), k.i < 20 → ∑ j ∈ range (tn l + 1), term k.m l u v j = 0;  t : Traj  ⊢ 0 ≤ -0 -/ rfl
  obtain w | w | w | w | w : why l = 0 ∨ why l = 1 ∨ why l = 2 ∨ why l = 3 ∨ ¬why l < 4 := by omega
  · obtain ⟨a, b, c, d, e⟩ := (h.2.1 l hl).neg_resolve_left w
    --> a : arg l < l;  b : tn (arg l) = tn l;  c : opx (arg l) = opy l;  d : opy (arg l) = opx l
    --> e : ∀ j < tn l + 1, tsg (arg l) j = tsg l j ∧ tsp (arg l) j = mir (tsp l j) ∧ txp (arg l) j = typ l j ∧ typ (arg l) j = txp l j
    refine (ih _ a (a.trans hl) v u (c ▸ hv) (d ▸ hu)).mono fun t => ?_
    --> t : Traj
    --> ⊢ -∑ j ∈ range (tn (arg l) + 1), term t.m (arg l) v u j ≤ -∑ j ∈ range (tn l + 1), term t.m l u v j
    rw [b]; gcongr with j hj
    --> j : ℕ;  hj : j ∈ range (tn l + 1)  ⊢ term t.m l u v j ≤ term t.m (arg l) v u j
    simp only [term, e j (mem_range.1 hj), m.sym, le_rfl]
  · obtain ⟨a, b, c, d, e⟩ := (h.2.2.1 l hl).neg_resolve_left w
    --> a : arg l / 5 < 22;  b : arg l / 5 < 19 ∨ opx l = 0;  c : arg l / 5 < 16 ∨ opy l = 0
    --> d : ∀ j < tn l + 1, txp l j = lawx (arg l / 5) ∧ typ l j = 1
    --> e : ∀ e < 80, (∑ j ∈ range (tn l + 1), if tsg l j = 0 then co (tsp l j) e else 0) + arg l % 5 + 2 * law (80 * (arg l / 5) + e) = (∑ j ∈ range (tn l + 1), if tsg l j = 0 then 0 else co (tsp l j) e) + arg l % 5 * law (80 * (arg l / 5) + e) + 2
    generalize arg l / 5 = i, arg l % 5 = n at *
    --> i n : ℕ;  a : i < 22;  b : i < 19 ∨ opx l = 0;  c : i < 16 ∨ opy l = 0
    --> d : ∀ j < tn l + 1, txp l j = lawx i ∧ typ l j = 1
    --> e : ∀ e < 80, … + n + 2 * law (80 * i + e) = … + n * law (80 * i + e) + 2
    obtain ⟨Ψ, p, q⟩ := potential a u v (fun _ => hu (by omega)) (fun _ => hv (by omega))
    --> Ψ : Cf → ℤ;  p : ∀ (X : Cf), 0 ≤ Ψ X ∧ Ψ X ≤ X.len
    --> q : ∀ (k : Link), k.i < 20 → k.at (lw i) (bt (lawx i) ++ u) v = odd Ψ k.src - odd Ψ k.tgt
    replace e (x) (hx : x < 80) : (n - 2) * lw i x = ∑ j ∈ range (tn l + 1), sg (tsg l j) * co (tsp l j) x := by
      rw [sum_congr rfl (g := fun j => (if tsg l j = 0 then (co (tsp l j) x : ℤ) else 0) - if tsg l j = 0 then 0 else (co (tsp l j) x : ℤ))
        (fun j _ => by unfold sg; split <;> simp), sum_sub_distrib, lw]
      --> ⊢ (↑n - 2) * (↑(law (80 * i + x)) - 1) = (∑ x_1 ∈ range (tn l + 1), if tsg l x_1 = 0 then ↑(co (tsp l x_1) x) else 0) - ∑ x_1 ∈ range (tn l + 1), if tsg l x_1 = 0 then 0 else ↑(co (tsp l x_1) x)
      have := e x hx
      --> this : (∑ j ∈ range (tn l + 1), if tsg l j = 0 then co (tsp l j) x else 0) + n + 2 * law (80 * i + x) = (∑ j ∈ range (tn l + 1), if tsg l j = 0 then 0 else co (tsp l j) x) + n * law (80 * i + x) + 2
      rw [← Int.natCast_inj] at this; push_cast at this; /-> this : (∑ x_1 ∈ range (tn l + 1), if tsg l x_1 = 0 then ↑(co (tsp l x_1) x) else 0) + ↑n + 2 * ↑(law (80 * i + x)) = (∑ x_1 ∈ range (tn l + 1), if tsg l x_1 = 0 then 0 else ↑(co (tsp l x_1) x)) + ↑n * ↑(law (80 * i + x)) + 2 -/ linarith
    have (k : {k : Link // k.i < 20}) : ∑ j ∈ range (tn l + 1), term k.1.m l u v j = (n - 2) * (odd Ψ k.1.src - odd Ψ k.1.tgt) := by
      have := k.2
      --> this : (↑k).i < 20
      simp (disch := omega) only [← q k this, Link.at, mul_add, ← mul_assoc, e, sum_mul, ← sum_add_distrib]
      --> ⊢ … = ∑ x ∈ range (tn l + 1), (sg (tsg l x) * ↑(co (tsp l x) (4 * (↑k).i)) * ind (bt (lawx i) ++ u) (↑k).v * ind v (↑k).w + sg (tsg l x) * ↑(co (tsp l x) (4 * (↑k).i + 1)) * ind (bt (lawx i) ++ u) (↑k).v' * ind v (↑k).w' + sg (tsg l x) * ↑(co (tsp l x) (4 * (↑k).i + 2)) * ind (bt (lawx i) ++ u) (↑k).w' * ind v (↑k).v' + sg (tsg l x) * ↑(co (tsp l x) (4 * (↑k).i + 3)) * ind (bt (lawx i) ++ u) (↑k).w * ind v (↑k).v)
      refine sum_congr rfl fun j hj => ?_
      --> j : ℕ;  hj : j ∈ range (tn l + 1)
      --> ⊢ term (↑k).m l u v j = sg (tsg l j) * ↑(co (tsp l j) (4 * (↑k).i)) * ind (bt (lawx i) ++ u) (↑k).v * ind v (↑k).w + sg (tsg l j) * ↑(co (tsp l j) (4 * (↑k).i + 1)) * ind (bt (lawx i) ++ u) (↑k).v' * ind v (↑k).w' + sg (tsg l j) * ↑(co (tsp l j) (4 * (↑k).i + 2)) * ind (bt (lawx i) ++ u) (↑k).w' * ind v (↑k).v' + sg (tsg l j) * ↑(co (tsp l j) (4 * (↑k).i + 3)) * ind (bt (lawx i) ++ u) (↑k).w * ind v (↑k).v
      simp only [term, d j (mem_range.1 hj), Link.m, Link.at, bt_one, List.nil_append]; /-> ⊢ sg (tsg l j) * (↑(co (tsp l j) (4 * (↑k).i)) * (ind (bt (lawx i) ++ u) (↑k).v * ind v (↑k).w) + ↑(co (tsp l j) (4 * (↑k).i + 1)) * (ind (bt (lawx i) ++ u) (↑k).v' * ind v (↑k).w') + ↑(co (tsp l j) (4 * (↑k).i + 2)) * (ind (bt (lawx i) ++ u) (↑k).w' * ind v (↑k).v') + ↑(co (tsp l j) (4 * (↑k).i + 3)) * (ind (bt (lawx i) ++ u) (↑k).w * ind v (↑k).v)) = … -/ ring
    have b (X : Cf) : |odd Ψ X| ≤ X.len := by
      have := p X; have := p X.mir
      --> this✝ : 0 ≤ Ψ X ∧ Ψ X ≤ X.len;  this : 0 ≤ Ψ X.mir ∧ Ψ X.mir ≤ X.mir.len
      simp only [odd, Cf.len, Cf.mir, abs_le] at *; omega
    refine ⟨|n - 2|, fun t => ?_⟩
    --> t : Traj  ⊢ 0 ≤ (fun t => -∑ j ∈ range (tn l + 1), term t.m l u v j) t + |↑n - 2| * t.len
    simp only [t.sum_term, this, List.sum_map_mul_left, t.tel, Traj.len]
    --> ⊢ 0 ≤ -((↑n - 2) * (odd Ψ t.X - odd Ψ t.Y)) + |↑n - 2| * (t.X.len + t.Y.len)
    grw [← b, ← b, ← abs_sub, ← abs_mul, ← le_abs_self]; /-> ⊢ 0 ≤ -((↑n - 2) * (odd Ψ t.X - odd Ψ t.Y)) + (↑n - 2) * (odd Ψ t.X - odd Ψ t.Y) -/ simp
  · obtain ⟨a, b, c, d, e, p, q⟩ := (h.2.2.2.1 l hl).neg_resolve_left w
    --> a : tn l = 1;  b : tsg l 0 + tsg l 1 = 1;  c : tsp l 0 < 80;  d : tsp l 0 % 4 = 0
    --> e : tsp l 1 = tsp l 0 + 1
    --> p : corr (opx l) (opn (tsp l 0 / 2)) (txp l 0) (txp l 1) (arg l % 8192) = 1
    --> q : corr (opy l) (opn (tsp l 0 / 2 + 1)) (typ l 0) (typ l 1) (arg l / 8192) = 1
    refine z fun k hk => ?_
    --> k : Link;  hk : k.i < 20  ⊢ ∑ j ∈ range (tn l + 1), term k.m l u v j = 0
    simp only [a, sum_range_succ, term, k.m_low c, k.m_low (show tsp l 1 < 80 by omega), d,
      show tsp l 1 % 4 = 1 ∧ tsp l 1 / 4 = tsp l 0 / 4 by omega, show sg (tsg l 1) = -sg (tsg l 0) by clear * - b; grind [sg]]
    split
    swap; /-> h✝ : ¬k.i = tsp l 0 / 4  ⊢ ∑ j ∈ range 0, sg (tsg l j) * k.m (tsp l j) (bt (txp l j) ++ u) (bt (typ l j) ++ v) + sg (tsg l 0) * 0 + -sg (tsg l 0) * 0 = 0 -/ simp
    --> h✝ : k.i = tsp l 0 / 4  ⊢ (long)
    rw [show tsp l 0 / 2 = 2 * k.i by omega] at p q
    --> q : corr (opy l) (opn (2 * k.i + 1)) (typ l 0) (typ l 1) (arg l / 8192) = 1
    --> p : corr (opx l) (opn (2 * k.i)) (txp l 0) (txp l 1) (arg l % 8192) = 1  ⊢ (long)
    obtain ⟨_, _, _, p1, q1⟩ := k.p
    --> w✝¹ w✝ : List ℚ;  p1 : Rep k.v w✝² w✝¹;  q1 : Rep k.w w✝² w✝  ⊢ (long)
    obtain ⟨_, _, _, p2, q2⟩ := k.q
    --> p1 : Rep k.v w✝⁵ w✝⁴;  q1 : Rep k.w w✝⁵ w✝³;  p2 : Rep k.v' w✝² w✝¹;  q2 : Rep k.w' w✝² w✝  ⊢ (long)
    simp [corr_spec p p1 p2 ((rule_ok _ hk).1 ▸ k.l) hu, corr_spec q q1 q2 ((rule_ok _ hk).2 ▸ k.r) hv]
  · obtain ⟨a, b, c, d⟩ := (h.2.2.2.2.1 l hl).neg_resolve_left w
    --> a : tn l = 0;  b : tsp l 0 < 80;  c : tsp l 0 % 4 < 2
    --> d : miss (opn (tsp l 0 / 2)) (tsp l 0 % 2) (txp l 0) (arg l) = 1 ∨ miss (opn (tsp l 0 / 2 + 1)) (tsp l 0 % 2) (typ l 0) (arg l) = 1 ∨ ∀ a < 11, ∀ b < 11, gd (121 * (tsp l 0 / 2 + tsp l 0 % 2) + 11 * a + b) = 0 ∨ clash (txp l 0) (cd (132 + a)) 9 = 1 ∨ clash (typ l 0) (cd (132 + b)) 9 = 1
    refine z fun k hk => ?_
    --> k : Link;  hk : k.i < 20  ⊢ ∑ j ∈ range (tn l + 1), term k.m l u v j = 0
    simp only [a, sum_range_succ, term, k.m_low b]
    split
    swap; /-> h✝ : ¬k.i = tsp l 0 / 4  ⊢ ∑ j ∈ range 0, sg (tsg l j) * k.m (tsp l j) (bt (txp l j) ++ u) (bt (typ l j) ++ v) + sg (tsg l 0) * 0 = 0 -/ simp
    --> h✝ : k.i = tsp l 0 / 4  ⊢ (long)
    rw [show tsp l 0 / 2 = 2 * k.i by omega, show tsp l 0 % 2 = tsp l 0 % 4 by omega] at d
    --> d : miss (opn (2 * k.i)) (tsp l 0 % 4) (txp l 0) (arg l) = 1 ∨ miss (opn (2 * k.i + 1)) (tsp l 0 % 4) (typ l 0) (arg l) = 1 ∨ ∀ a < 11, ∀ b < 11, gd (121 * (2 * k.i + tsp l 0 % 4) + 11 * a + b) = 0 ∨ …
    --> ⊢ (long)
    obtain ⟨_, _, _, p1, q1⟩ := k.p
    --> w✝¹ w✝ : List ℚ;  p1 : Rep k.v w✝² w✝¹;  q1 : Rep k.w w✝² w✝  ⊢ (long)
    obtain ⟨_, _, _, p2, q2⟩ := k.q
    --> p1 : Rep k.v w✝⁵ w✝⁴;  q1 : Rep k.w w✝⁵ w✝³;  p2 : Rep k.v' w✝² w✝¹;  q2 : Rep k.w' w✝² w✝  ⊢ (long)
    have rl := (rule_ok _ hk).1 ▸ k.l; have rr := (rule_ok _ hk).2 ▸ k.r
    --> rl : (opOf (opn (2 * k.i))).rel k.v k.v';  rr : (opOf (opn (2 * k.i + 1))).rel k.w k.w'  ⊢ (long)
    rcases d with d | d | d
    --> d : miss (opn (2 * k.i)) (tsp l 0 % 4) (txp l 0) (arg l) = 1  ⊢ (long)
    · interval_cases tsp l 0 % 4 <;> simp [miss_spec d rl p1, miss_spec d rl p2]
    --> d : miss (opn (2 * k.i + 1)) (tsp l 0 % 4) (typ l 0) (arg l) = 1  ⊢ (long)
    · interval_cases tsp l 0 % 4 <;> simp [miss_spec d rr q1, miss_spec d rr q2]
    --> d : ∀ a < 11, ∀ b < 11, gd (121 * (2 * k.i + tsp l 0 % 4) + 11 * a + b) = 0 ∨ clash (txp l 0) (cd (132 + a)) 9 = 1 ∨ clash (typ l 0) (cd (132 + b)) 9 = 1
    --> ⊢ (long)
    have {x y} (g : Good x y) (n : gd (121 * (2 * k.i + tsp l 0 % 4) + 11 * (top x).ix + (top y).ix) ≠ 0) :
        ind (bt (txp l 0) ++ u) x * ind (bt (typ l 0) ++ v) y = 0 := by
      obtain ⟨_, _, _, p, q⟩ := g
      --> p1 : Rep k.v w✝⁸ w✝⁷;  q1 : Rep k.w w✝⁸ w✝⁶;  p2 : Rep k.v' w✝⁵ w✝⁴;  q2 : Rep k.w' w✝⁵ w✝³
      --> p : Rep x w✝² w✝¹;  q : Rep y w✝² w✝
      obtain ⟨_, _, rfl⟩ := p.cons; obtain ⟨_, _, rfl⟩ := q.cons
      --> p1 : Rep k.v w✝¹² w✝¹¹;  q1 : Rep k.w w✝¹² w✝¹⁰;  p2 : Rep k.v' w✝⁹ w✝⁸;  q2 : Rep k.w' w✝⁹ w✝⁷
      --> w✝³ : Sy;  p : Rep (w✝³ :: w✝²) w✝⁶ w✝⁵;  w✝¹ : Sy;  q : Rep (w✝¹ :: w✝) w✝⁶ w✝⁴
      --> n : gd (121 * (2 * k.i + tsp l 0 % 4) + 11 * (top (w✝³ :: w✝²)).ix + (top (w✝¹ :: w✝)).ix) ≠ 0
      --> ⊢ ind (bt (txp l 0) ++ u) (w✝³ :: w✝²) * ind (bt (typ l 0) ++ v) (w✝¹ :: w✝) = 0
      have := h.1 l hl 0 (by simp)
      --> this : txp l 0 / pw (txk l 0) = 1 ∧ typ l 0 / pw (tyk l 0) = 1
      refine mul_eq_zero.2 (((d _ (ix_lt _) _ (ix_lt _)).resolve_left n).imp ?_ ?_) <;>
        exact fun c => ind_clash c (Nat.pos_of_ne_zero fun e => by simp [e] at this) ..
    interval_cases tsp l 0 % 4
    --> c : 0 < 2;  d : ∀ a < 11, ∀ b < 11, gd (121 * (2 * k.i + 0) + 11 * a + b) = 0 ∨ …
    --> this : ∀ {x y : List Sy}, Good x y → gd (121 * (2 * k.i + 0) + 11 * (top x).ix + (top y).ix) ≠ 0 → …
    --> ⊢ ∑ j ∈ range 0, sg (tsg l j) * k.m (tsp l j) (bt (txp l j) ++ u) (bt (typ l j) ++ v) + sg (tsg l 0) * (2 * if 0 = 0 then ind (bt (txp l 0) ++ u) k.v * ind (bt (typ l 0) ++ v) k.w else if 0 = 1 then ind (bt (txp l 0) ++ u) k.v' * ind (bt (typ l 0) ++ v) k.w' else if 0 = 2 then ind (bt (txp l 0) ++ u) k.w' * ind (bt (typ l 0) ++ v) k.v' else ind (bt (txp l 0) ++ u) k.w * ind (bt (typ l 0) ++ v) k.v) = 0
    · simp [this k.p ((gd_ok _ hk ..).1 k.g.1)]
    --> c : 1 < 2;  d : ∀ a < 11, ∀ b < 11, gd (121 * (2 * k.i + 1) + 11 * a + b) = 0 ∨ …
    --> this : ∀ {x y : List Sy}, Good x y → gd (121 * (2 * k.i + 1) + 11 * (top x).ix + (top y).ix) ≠ 0 → …
    --> ⊢ ∑ j ∈ range 0, sg (tsg l j) * k.m (tsp l j) (bt (txp l j) ++ u) (bt (typ l j) ++ v) + sg (tsg l 0) * (2 * if 1 = 0 then ind (bt (txp l 0) ++ u) k.v * ind (bt (typ l 0) ++ v) k.w else if 1 = 1 then ind (bt (txp l 0) ++ u) k.v' * ind (bt (typ l 0) ++ v) k.w' else if 1 = 2 then ind (bt (txp l 0) ++ u) k.w' * ind (bt (typ l 0) ++ v) k.v' else ind (bt (txp l 0) ++ u) k.w * ind (bt (typ l 0) ++ v) k.v) = 0
    · simp [this k.q ((gd_ok _ hk ..).2 k.g.2)]
  have key (u v) (hu : (if tn l + tsg l 0 = 0 then 0 else opx l) = 0 → u = [])
      (hv : (if tn l + tsg l 0 = 0 then 0 else opy l) = 0 → v = []) :
      Nn Traj.len fun t => -∑ j ∈ range (tn l + 1), term t.m l u v j := by
    refine (Low.done (f := (proof · l)) ((Low.sum _ fun j _ => m.ev hu hv ..).add (.sum0 _ fun j => m.pair hu hv ..))
      (facts_pass h) _ fun d p => (p.1 l hl).resolve_left w).mono fun t => ?_
    --> t : Traj
    --> ⊢ ∑ i ∈ range (tn l + 1), sg (1 - tsg l i) * t.m (tsp l i) (bt (txp l i) ++ u) (bt (typ l i) ++ v) + 0 ≤ …
    have (s : ℕ) : sg (1 - s) = -sg s := by unfold sg; /-> ⊢ (if 1 - s = 0 then 1 else -1) = -if s = 0 then 1 else -1 -/ split_ifs <;> omega
    simp [this, term]
  split_ifs at key with c
  swap; /-> c : ¬tn l + tsg l 0 = 0;  key : ∀ (u v : List Bool), (opx l = 0 → u = []) → (opy l = 0 → v = []) → … -/ exact key u v hu hv
  --> c : tn l + tsg l 0 = 0;  key : ∀ (u v : List Bool), (0 = 0 → u = []) → (0 = 0 → v = []) → …
  refine (key [] [] (by simp) (by simp)).mono fun t => ?_
  --> t : Traj  ⊢ -∑ j ∈ range (tn l + 1), term t.m l [] [] j ≤ -∑ j ∈ range (tn l + 1), term t.m l u v j
  simp [Nat.add_eq_zero_iff.1 c, term, sg, t.m_mono]

theorem budget (h : Facts) : Nn Traj.len fun t => ∑ i ∈ range NCELL, ∑ e ∈ range 2, ∑ k ∈ range 3,
    ((1073741824 : ℕ) - cz i e k) * t.m (69 + 4 * k + e) (bt (cx i)) (bt (cy i)) + (LAM - (0 : ℕ)) * t.m 77 (bt 1) (bt 1) + 0 := by
  have m := model h (lim := 1 * NLEM) (by simp) (by simpa using holds h)
  --> m : Model Traj.len Traj.m (1 * NLEM)
  have : 1 * NLEM ≠ 0 := by simpa using h.2.2.2.2.2.2.2.2.1.1.ne'
  apply m.total (by simp) (facts_pass h) <;> simp only [entry, cell, lt_irrefl, this, if_false]
  --> ⊢ ∀ (i : ℕ), Low Traj.len (atoms Traj.m [] []) (fun x => ∑ e ∈ range 2, ∑ k ∈ range 3, times x (1 * NLEM) 1073741824 (cz i e k) (69 + 4 * k + e) (cx i) (cy i) (chint i e k)) fun t => …
  exacts [fun i => .sum _ fun _ _ => .sum _ fun _ _ => m.times .., m.times ..]

end Up

end

section -- Up.Kraft




namespace Up
open Numerics Finset Real

noncomputable def Link.cost (k : Link) := if k.i < 17 then 0 else zeta (k.i - 17) k.v' k.w' - LAM * ((k.i - 17) / 2 : ℕ)

def Pay (X Y : Cf) (c : ℤ) := ∃ ks : List {k : Link // k.i < 20},
  (∀ Ψ, (ks.map fun k => odd Ψ k.1.src - odd Ψ k.1.tgt).sum = odd Ψ X - odd Ψ Y) ∧ (ks.map (·.1.cost)).sum = c

theorem Pay.trans {X Y Z a b} : Pay X Y a → Pay Y Z b → Pay X Z (a + b)
  | ⟨p, e, f⟩, ⟨q, g, h⟩ => ⟨p ++ q, by simp only [List.map_append, List.sum_append, e, f, g, h]; /-> ⊢ (∀ (Ψ : Cf → ℤ), odd Ψ X - odd Ψ Y + (odd Ψ Y - odd Ψ Z) = odd Ψ X - odd Ψ Z) ∧ True -/ simp⟩

theorem Link.pay (k : Link) (h : k.i < 20) : Pay k.src k.tgt k.cost := ⟨[⟨k, h⟩], by simp⟩

theorem Pay.mir {X Y c} (h : Pay X Y c) : Pay Y.mir X.mir c :=
  h.imp fun _ h => ⟨fun _ => by rw [h.1]; simp [odd]; ring, h.2⟩

theorem Go.pay {X Y} (h : Go X Y) : Pay X Y 0 := by
  induction h with
  --> ⊢ Pay X✝ X✝ 0
  | refl => exact ⟨[], by simp⟩
  --> a✝¹ : Go X✝ Y✝;  a✝ : Go Y✝ Z✝;  a : Pay X✝ Y✝ 0;  b : Pay Y✝ Z✝ 0  ⊢ Pay X✝ Z✝ 0
  | trans _ _ a b => exact a.trans b
  --> a✝ : Go X✝ Y✝;  a : Pay X✝ Y✝ 0  ⊢ Pay Y✝.mir X✝.mir 0
  | mir _ a => exact a.mir
  --> k : Link;  h : k.i < 17  ⊢ Pay k.src k.tgt 0
  | link k h => simpa [Link.cost, h] using k.pay (by omega)

theorem pay_le (h : Facts) : ∃ C : ℕ, ∀ X Y c, Pay X Y c → 2 * c ≤ C * (X.len + Y.len) := by
  obtain ⟨C, b⟩ := budget h
  --> C : ℤ
  --> b : ∀ (t : Traj), 0 ≤ (fun t => ∑ i ∈ range NCELL, ∑ e ∈ range 2, ∑ k ∈ range 3, (↑1073741824 - ↑(cz i e k)) * t.m (69 + 4 * k + e) (bt (cx i)) (bt (cy i)) + (↑LAM - ↑0) * t.m 77 (bt 1) (bt 1) + 0) t + C * t.len
  refine ⟨C.toNat, ?_⟩
  --> ⊢ ∀ (X Y : Cf) (c : ℤ), Pay X Y c → 2 * c ≤ ↑C.toNat * (X.len + Y.len)
  rintro X Y _ ⟨ks, e, rfl⟩
  --> X Y : Cf;  ks : List { k // k.i < 20 }
  --> e : ∀ (Ψ : Cf → ℤ), (List.map (fun k => odd Ψ (↑k).src - odd Ψ (↑k).tgt) ks).sum = odd Ψ X - odd Ψ Y
  --> ⊢ 2 * (List.map (fun x => (↑x).cost) ks).sum ≤ ↑C.toNat * (X.len + Y.len)
  have : 0 ≤ X.len + Y.len := by unfold Cf.len; /-> ⊢ 0 ≤ 1 + ↑X.2.1.length + ↑X.2.2.length + (1 + ↑Y.2.1.length + ↑Y.2.2.length) -/ omega
  grw [← Int.self_le_toNat]
  --> ⊢ 2 * (List.map (fun x => (↑x).cost) ks).sum ≤ C * (X.len + Y.len)
  refine le_trans (le_of_eq ?_) (neg_le_iff_add_nonneg'.2 (b ⟨ks, X, Y, e⟩))
  --> ⊢ … = -(fun t => ∑ i ∈ range NCELL, ∑ e ∈ range 2, ∑ k ∈ range 3, (↑1073741824 - ↑(cz i e k)) * t.m (69 + 4 * k + e) (bt (cx i)) (bt (cy i)) + (↑LAM - ↑0) * t.m 77 (bt 1) (bt 1) + 0) { ks := ks, X := X, Y := Y, tel := e }
  simp only [Traj.m]
  --> ⊢ … = -(∑ i ∈ range NCELL, ∑ e ∈ range 2, ∑ k ∈ range 3, (↑1073741824 - ↑(cz i e k)) * (List.map (fun x => (↑x).m (69 + 4 * k + e) (bt (cx i)) (bt (cy i))) ks).sum + (↑LAM - ↑0) * (List.map (fun x => (↑x).m 77 (bt 1) (bt 1)) ks).sum + 0)
  clear * -
  induction ks with
  --> ⊢ 2 * (List.map (fun x => (↑x).cost) []).sum = -(∑ i ∈ range NCELL, ∑ e ∈ range 2, ∑ k ∈ range 3, (↑1073741824 - ↑(cz i e k)) * (List.map … []).sum + (↑LAM - ↑0) * (List.map (fun x => (↑x).m 77 (bt 1) (bt 1)) []).sum + 0)
  | nil => simp
  | cons k _ ih =>
    --> k : { k // k.i < 20 }
    --> ih : 2 * (List.map (fun x => (↑x).cost) tail✝).sum = -(∑ i ∈ range NCELL, ∑ e ∈ range 2, ∑ k ∈ range 3, (↑1073741824 - ↑(cz i e k)) * (List.map (fun x => (↑x).m (69 + 4 * k + e) (bt (cx i)) (bt (cy i))) tail✝).sum + (↑LAM - ↑0) * (List.map (fun x => (↑x).m 77 (bt 1) (bt 1)) tail✝).sum + 0)
    --> ⊢ 2 * (List.map (fun x => (↑x).cost) (k :: tail✝)).sum = -(∑ i ∈ range NCELL, ∑ e ∈ range 2, ∑ k_1 ∈ range 3, (↑1073741824 - ↑(cz i e k_1)) * (List.map (fun x => (↑x).m (69 + 4 * k_1 + e) (bt (cx i)) (bt (cy i))) (k :: tail✝)).sum + (↑LAM - ↑0) * (List.map (fun x => (↑x).m 77 (bt 1) (bt 1)) (k :: tail✝)).sum + 0)
    suffices ∑ i ∈ range NCELL, ∑ e ∈ range 2, ∑ j ∈ range 3, ((1073741824 : ℕ) - cz i e j) * k.1.m (69 + 4 * j + e) (bt (cx i)) (bt (cy i)) =
        -2 * k.1.cost - LAM * k.1.m 77 (bt 1) (bt 1) by
      --> this : ∑ i ∈ range NCELL, ∑ e ∈ range 2, ∑ j ∈ range 3, (↑1073741824 - ↑(cz i e j)) * (↑k).m (69 + 4 * j + e) (bt (cx i)) (bt (cy i)) = -2 * (↑k).cost - ↑LAM * (↑k).m 77 (bt 1) (bt 1)
      simp only [List.map_cons, List.sum_cons, mul_add, sum_add_distrib, this, ih]; ring
    clear ih
    obtain ⟨k, h⟩ := k
    --> k : Link;  h : k.i < 20
    --> ⊢ ∑ i ∈ range NCELL, ∑ e ∈ range 2, ∑ j ∈ range 3, (↑1073741824 - ↑(cz i e j)) * (↑⟨k, h⟩).m (69 + 4 * j + e) (bt (cx i)) (bt (cy i)) = -2 * (↑⟨k, h⟩).cost - ↑LAM * (↑⟨k, h⟩).m 77 (bt 1) (bt 1)
    trans -2 * if k.i < 17 then 0 else zeta (k.i - 17) k.v' k.w'
    swap; simp [k.m_low, Link.cost]; interval_cases k.i <;> simp; /-> h : 19 < 20  ⊢ -(2 * zeta 2 k.v' k.w') = -(2 * (zeta 2 k.v' k.w' - ↑LAM)) - ↑LAM * 2 -/ ring
    --> ⊢ … = -2 * if k.i < 17 then 0 else zeta (k.i - 17) k.v' k.w'
    simp only [sum_range_succ, k.m_low, Nat.reduceMul, Nat.reduceAdd, Nat.reduceLT, Nat.reduceDiv]
    by_cases c : k.i < 17
    --> c : k.i < 17  ⊢ (long)
    · simp [c, show k.i ≠ 17 ∧ k.i ≠ 18 ∧ k.i ≠ 19 by omega]
    --> c : ¬k.i < 17  ⊢ (long)
    rw [if_neg c, zeta, mul_sum]; congr; ext
    --> x✝ : ℕ  ⊢ (long)
    interval_cases k.i <;> simp [hit] <;> ring

noncomputable def Ev.z (x : Ev) := if x.2.1.Hub then zeta x.2.2.ctorIdx x.2.1.v x.2.1.w + zeta x.1.ctorIdx x.2.1.w x.2.1.v else 0
def Ev.Det (x : Ev) := ¬x.2.1.Hub → x.2.2 = x.2.1.only ∧ x.1 = x.2.1.mir.only

theorem hub_mir (s : St) : s.mir.Hub ↔ s.Hub := by simp only [St.Hub, St.v, St.w]; /-> ⊢ hub (top (enc s.a s.r)) (top (enc s.a s.l)) ↔ hub (top (enc s.a s.l)) (top (enc s.a s.r)) -/ grind only

theorem through {j k s X Y} (h : Out k s X) (h' : Out j s.mir Y) (o : s.Ok) :
    Pay Y.mir X (Ev.z (j, s, k) - LAM * Ev.tri (j, s, k)) ∧ Ev.Det (j, s, k) := by
  have d : Ev.Det (j, s, k) := fun t => ⟨h.only t, h'.only (by rwa [hub_mir])⟩
  refine ⟨?_, d⟩
  --> ⊢ Pay Y.mir X (Ev.z (j, s, k) - ↑LAM * Ev.tri (j, s, k))
  simp only [Ev.z, Ev.tri]
  --> ⊢ Pay Y.mir X ((if s.Hub then zeta k.ctorIdx s.v s.w + zeta j.ctorIdx s.w s.v else 0) - ↑LAM * (isS j + isS k))
  split_ifs with t
  --> t : s.Hub  ⊢ Pay Y.mir X (zeta k.ctorIdx s.v s.w + zeta j.ctorIdx s.w s.v - ↑LAM * (isS j + isS k))
  · have {k s X} (h : Out k s X) (o : s.Ok) (t : s.Hub) : Pay (.E, s.v, s.w) X (zeta k.ctorIdx s.v s.w - LAM * isS k) := by
      rw [h.hub_eq t]
      --> ⊢ Pay (Ct.E, s.v, s.w) (port k, s.v, s.w) (zeta k.ctorIdx s.v s.w - ↑LAM * isS k)
      have g := good o.1.at o.2.at
      --> g : Good (enc s.a s.l) (enc s.a s.r)
      have := fun a b c => Link.pay ⟨17 + k.ctorIdx, _, _, _, _, g, g, a, b, c⟩
      cases k <;> simpa [Link.cost, Link.src, Link.tgt, rule, port, isS, Mv.ctorIdx] using this rfl rfl ⟨decide_eq_true t, decide_eq_true t⟩ (by simp [Mv.ctorIdx])
    convert (this h' o.symm ((hub_mir s).2 t)).mir.trans (this h o t) using 1; /-> ⊢ … - ↑LAM * (isS j + isS k) = zeta j.ctorIdx s.mir.v s.mir.w - ↑LAM * isS j + (zeta k.ctorIdx s.v s.w - ↑LAM * isS k) -/ ring
  --> t : ¬s.Hub  ⊢ Pay Y.mir X (0 - ↑LAM * (isS j + isS k))
  convert (h.pass h' o t).pay
  --> ⊢ 0 - ↑LAM * (isS j + isS k) = 0
  obtain ⟨a, b⟩ := d t
  --> a : (j, s, k).2.2 = (j, s, k).2.1.only;  b : (j, s, k).1 = (j, s, k).2.1.mir.only
  grind only [isS, St.only]

theorem chain_pay {xs : List Ev} {x : Ev} {t : St} {Y} (c : (x :: xs).IsChain Nx) (o : ∀ y ∈ x :: xs, y.2.1.Ok)
    (e : (xs.getLastD x).2 = (t, .A)) (h : t.Hub) (i : Out x.1 x.2.1.mir Y) :
    Pay Y.mir (.A, t.v, t.w) (((x :: xs).map Ev.z).sum - LAM * ((x :: xs).map Ev.tri).sum) ∧ ∀ y ∈ x :: xs, y.Det := by
  induction xs generalizing x Y with
  | nil =>
    --> c : List.IsChain Nx [x];  o : ∀ y ∈ [x], y.2.1.Ok;  e : ([].getLastD x).2 = (t, Mv.A)
    --> ⊢ Pay Y.mir (Ct.A, t.v, t.w) ((List.map Ev.z [x]).sum - ↑LAM * (List.map Ev.tri [x]).sum) ∧ ∀ y ∈ [x], y.Det
    obtain ⟨j, _⟩ := x
    --> j : Mv;  snd✝ : St × Mv;  c : List.IsChain Nx [(j, snd✝)];  o : ∀ y ∈ [(j, snd✝)], y.2.1.Ok
    --> e : ([].getLastD (j, snd✝)).2 = (t, Mv.A);  i : Out (j, snd✝).1 (j, snd✝).2.1.mir Y
    --> ⊢ Pay Y.mir (Ct.A, t.v, t.w) ((List.map Ev.z [(j, snd✝)]).sum - ↑LAM * (List.map Ev.tri [(j, snd✝)]).sum) ∧ ∀ y ∈ [(j, snd✝)], y.Det
    cases e
    --> c : List.IsChain Nx [(j, t, Mv.A)];  o : ∀ y ∈ [(j, t, Mv.A)], y.2.1.Ok
    --> i : Out (j, t, Mv.A).1 (j, t, Mv.A).2.1.mir Y
    --> ⊢ Pay Y.mir (Ct.A, t.v, t.w) ((List.map Ev.z [(j, t, Mv.A)]).sum - ↑LAM * (List.map Ev.tri [(j, t, Mv.A)]).sum) ∧ ∀ y ∈ [(j, t, Mv.A)], y.Det
    simpa [port] using through (.hub (k := .A) h) i (o _ (.head _))
  | cons y xs ih =>
    --> y : Ev
    --> ih : ∀ {x : Ev} {Y : Cf}, List.IsChain Nx (x :: xs) → (∀ y ∈ x :: xs, y.2.1.Ok) → (xs.getLastD x).2 = (t, Mv.A) → Out x.1 x.2.1.mir Y → Pay Y.mir (Ct.A, t.v, t.w) ((List.map Ev.z (x :: xs)).sum - ↑LAM * (List.map Ev.tri (x :: xs)).sum) ∧ ∀ y ∈ x :: xs, y.Det
    --> c : List.IsChain Nx (x :: y :: xs);  o : ∀ y_1 ∈ x :: y :: xs, y_1.2.1.Ok
    --> e : ((y :: xs).getLastD x).2 = (t, Mv.A)
    --> ⊢ Pay Y.mir (Ct.A, t.v, t.w) ((List.map Ev.z (x :: y :: xs)).sum - ↑LAM * (List.map Ev.tri (x :: y :: xs)).sum) ∧ ∀ y_1 ∈ x :: y :: xs, y_1.Det
    obtain ⟨⟨s, r⟩, c⟩ := List.isChain_cons_cons.1 c
    --> c : List.IsChain Nx (y :: xs);  s : Step x.2.2 x.2.1 y.2.1;  r : y.1 = x.2.2.rev
    rw [List.forall_mem_cons] at o ⊢
    --> o : x.2.1.Ok ∧ ∀ x ∈ y :: xs, x.2.1.Ok  ⊢ … ∧ x.Det ∧ ∀ x ∈ y :: xs, x.Det
    obtain ⟨X, Z, a, b, g⟩ := sim s o.1 (o.2 _ (.head _))
    --> X Z : Cf;  a : Out x.2.2 x.2.1 X;  b : Out x.2.2.rev y.2.1.mir Z;  g : Go X Z.mir
    obtain ⟨p, d⟩ := ih c o.2 (by rwa [List.getLastD_cons] at e) (r ▸ b)
    --> p : Pay Z.mir (Ct.A, t.v, t.w) ((List.map Ev.z (y :: xs)).sum - ↑LAM * (List.map Ev.tri (y :: xs)).sum)
    --> d : ∀ y_1 ∈ y :: xs, y_1.Det
    obtain ⟨q, d'⟩ := through a i o.1
    --> q : Pay Y.mir X (Ev.z (x.1, x.2.1, x.2.2) - ↑LAM * Ev.tri (x.1, x.2.1, x.2.2))
    --> d' : Ev.Det (x.1, x.2.1, x.2.2)
    refine ⟨?_, d', d⟩
    --> ⊢ Pay Y.mir (Ct.A, t.v, t.w) ((List.map Ev.z (x :: y :: xs)).sum - ↑LAM * (List.map Ev.tri (x :: y :: xs)).sum)
    convert (q.trans g.pay).trans p using 1; simp; /-> ⊢ x.z + (y.z + (List.map Ev.z xs).sum) - ↑LAM * (x.tri + (y.tri + (List.map Ev.tri xs).sum)) = x.z - ↑LAM * x.tri + (y.z + (List.map Ev.z xs).sum - ↑LAM * (y.tri + (List.map Ev.tri xs).sum)) -/ ring

theorem probs (h : Facts) : ∃ p : Ev → ℝ, (∀ x, 0 ≤ p x) ∧ (∀ j s, Sub1 p fun x => x.1 = j ∧ x.2.1 = s) ∧
    ∀ x : Ev, x.Det → x.wt ^ 2 ≤ p x * p x.mir * exp (log 2 + unit * x.z) ^ 2 := by
  classical
  obtain ⟨P, h⟩ := codes h
  --> P : List Sy → List Sy → ℕ → ℕ → ℝ
  --> h : ∀ (v w : List Sy), ∀ j < 3, ∑ k ∈ range 3, rexp (-P v w j k) ≤ 1 ∧ ∀ k < 3, P v w j k + P w v k j ≤ 2 * unit * (↑(zeta k v w) + ↑(zeta j w v) + ↑(j * k / 4) * 2 ^ 24)
  let p (x : Ev) := if x.2.1.Hub then exp (-P x.2.1.v x.2.1.w x.1.ctorIdx x.2.2.ctorIdx) else if x.2.2 = x.2.1.only then 1 else 0
  have n (x) : 0 ≤ p x := by positivity
  have l : ∀ j : Mv, j.ctorIdx < 3 := by decide
  refine ⟨p, n, fun j s => sub1_of n ?_, fun ⟨j, s, k⟩ d => ?_⟩
  --> j : Mv;  s : St  ⊢ p (j, s, Mv.A) + (p (j, s, Mv.M) + p (j, s, Mv.S)) ≤ 1
  · by_cases t : s.Hub
    --> t : s.Hub
    · simpa [p, if_pos t, sum_range_succ, add_assoc, Mv.ctorIdx] using (h s.v s.w _ (l j)).1
    --> t : ¬s.Hub
    · simp only [p, if_neg t]; /-> ⊢ (if Mv.A = s.only then 1 else 0) + ((if Mv.M = s.only then 1 else 0) + if Mv.S = s.only then 1 else 0) ≤ 1 -/ cases s.only <;> simp
  --> x✝ : Ev;  j : Mv;  s : St;  k : Mv;  d : Ev.Det (j, s, k)
  --> ⊢ ↑(Ev.wt (j, s, k)) ^ 2 ≤ p (j, s, k) * p (Ev.mir (j, s, k)) * rexp (log 2 + unit * ↑(Ev.z (j, s, k))) ^ 2
  simp only [p, hub_mir, Ev.z]
  --> ⊢ ↑(Ev.wt (j, s, k)) ^ 2 ≤ ((if s.Hub then rexp (-P s.v s.w j.ctorIdx k.ctorIdx) else if k = s.only then 1 else 0) * if s.Hub then rexp (-P s.mir.v s.mir.w k.ctorIdx j.ctorIdx) else if j = s.mir.only then 1 else 0) * rexp (log 2 + unit * ↑(if s.Hub then zeta k.ctorIdx s.v s.w + zeta j.ctorIdx s.w s.v else 0)) ^ 2
  by_cases t : s.Hub
  --> t : s.Hub
  · have := (h s.v s.w _ (l j)).2 _ (l k)
    --> this : P s.v s.w j.ctorIdx k.ctorIdx + P s.w s.v k.ctorIdx j.ctorIdx ≤ 2 * unit * (↑(zeta k.ctorIdx s.v s.w) + ↑(zeta j.ctorIdx s.w s.v) + ↑(j.ctorIdx * k.ctorIdx / 4) * 2 ^ 24)
    have e : Ev.wt (j, s, k) = exp (log 2 - unit * 2 ^ 24 * (j.ctorIdx * k.ctorIdx / 4 : ℕ)) := by
      cases j <;> cases k <;> simp [Ev.wt, unit, exp_log, Mv.ctorIdx]
    simp only [if_pos t, e, sq, ← exp_add, exp_le_exp, Int.cast_add]; /-> ⊢ log 2 - unit * 2 ^ 24 * ↑(j.ctorIdx * k.ctorIdx / 4) + (log 2 - unit * 2 ^ 24 * ↑(j.ctorIdx * k.ctorIdx / 4)) ≤ -P s.v s.w j.ctorIdx k.ctorIdx + -… + (log 2 + unit * (↑(zeta k.ctorIdx s.v s.w) + ↑(zeta j.ctorIdx s.w s.v)) + (log 2 + unit * (↑(zeta k.ctorIdx s.v s.w) + ↑(zeta j.ctorIdx s.w s.v)))) -/ linarith
  --> t : ¬s.Hub
  · simp only [if_neg t]; rw [if_pos (d t).1, if_pos (d t).2, Ev.wt]; /-> ⊢ ↑(if (j, s, k).1 = Mv.S ∧ (j, s, k).2.2 = Mv.S then 1 else 2) ^ 2 ≤ 1 * 1 * rexp (log 2 + unit * ↑0) ^ 2 -/ split <;> norm_num [exp_log]

theorem runs_le (h : Facts) : ∃ C : ℕ, ∀ (s : St) N T (S : Finset (List Ev)), s.Hub → (∀ xs ∈ S, Run s s.mir N T xs) →
    ∑ xs ∈ S, ((xs.map Ev.wt).prod : ℝ) ≤ exp (N * log 2 + unit * (LAM * T + C * (1 + s.v.length + s.w.length) : ℤ)) := by
  obtain ⟨C, b⟩ := pay_le h
  --> C : ℕ;  b : ∀ (X Y : Cf) (c : ℤ), Pay X Y c → 2 * c ≤ ↑C * (X.len + Y.len)
  obtain ⟨p, n, k, d⟩ := probs h
  --> p : Ev → ℝ;  n : ∀ (x : Ev), 0 ≤ p x;  k : ∀ (j : Mv) (s : St), Sub1 p fun x => x.1 = j ∧ x.2.1 = s
  --> d : ∀ (x : Ev), x.Det → ↑x.wt ^ 2 ≤ p x * p x.mir * rexp (log 2 + unit * ↑x.z) ^ 2
  refine ⟨C, fun s N T S t r => ?_⟩
  --> s : St;  N : ℕ;  T : ℤ;  S : Finset (List Ev);  t : s.Hub;  r : ∀ xs ∈ S, Run s s.mir N T xs
  have : Nonempty Ev := ⟨.A, s, .A⟩
  have nx := sub1_nx k
  --> nx : ∀ (x : Ev), Sub1 p (Nx x)
  have F := kraft_chain n nx (k .A s) N (S := S) id (by simp) fun xs m => by
    --> xs : List Ev;  m : xs ∈ S
    --> ⊢ (id xs).length = N ∧ (∀ x ∈ (id xs).head?, x.1 = Mv.A ∧ x.2.1 = s) ∧ List.IsChain Nx (id xs)
    obtain ⟨a, -, ⟨_, b⟩, -, c, -⟩ := r xs m
    --> a : List.IsChain Nx xs;  w✝ : Mv;  b : xs.head? = some (Mv.A, s, w✝);  c : xs.length = N
    exact ⟨c, by simp only [id, b]; rintro _ ⟨⟩; simp, a⟩
  --> F : ∑ i ∈ S, (List.map p (id i)).prod ≤ 1
  have G := kraft_chain n nx (k .A s) N (S := S) (fun xs => (xs.map Ev.mir).reverse)
    (List.reverse_injective.comp (Function.Involutive.injective (f := Ev.mir) fun _ => rfl).list_map).injOn fun xs m => by
    --> xs : List Ev;  m : xs ∈ S
    --> ⊢ (List.map Ev.mir xs).reverse.length = N ∧ (∀ x ∈ (List.map Ev.mir xs).reverse.head?, x.1 = Mv.A ∧ x.2.1 = s) ∧ List.IsChain Nx (List.map Ev.mir xs).reverse
    obtain ⟨a, -, -, ⟨_, b⟩, c, -⟩ := r xs m
    --> a : List.IsChain Nx xs;  w✝ : Mv;  b : xs.getLast? = some (w✝, s.mir, Mv.A);  c : xs.length = N
    refine ⟨by simpa, by rw [List.head?_reverse, List.getLast?_map, b]; rintro _ ⟨⟩; simp, ?_⟩
    --> ⊢ List.IsChain Nx (List.map Ev.mir xs).reverse
    rw [List.isChain_reverse, List.isChain_map]
    --> ⊢ List.IsChain (fun a b => Nx b.mir a.mir) xs
    exact a.imp fun x y h => ⟨by simpa [h.2] using h.1.mir, by simp [h.2]⟩
  --> G : ∑ i ∈ S, (List.map p (List.map Ev.mir i).reverse).prod ≤ 1
  have n' (xs : List Ev) : 0 ≤ (xs.map p).prod := List.prod_nonneg (List.forall_mem_map.2 fun x _ => n x)
  have key (xs : List Ev) (h : ∀ x ∈ xs, x.Det) : ((xs.map Ev.wt).prod : ℝ) ^ 2 ≤
      (xs.map p).prod * ((xs.map Ev.mir).map p).prod * exp (xs.length * log 2 + unit * (xs.map Ev.z).sum) ^ 2 := by
    induction xs with
    --> h : ∀ x ∈ [], x.Det
    --> ⊢ ↑(List.map Ev.wt []).prod ^ 2 ≤ (List.map p []).prod * (List.map p (List.map Ev.mir [])).prod * rexp (↑[].length * log 2 + unit * ↑(List.map Ev.z []).sum) ^ 2
    | nil => simp
    | cons x xs ih =>
      --> x : Ev
      --> ih : (∀ x ∈ xs, x.Det) → ↑(List.map Ev.wt xs).prod ^ 2 ≤ (List.map p xs).prod * (List.map p (List.map Ev.mir xs)).prod * rexp (↑xs.length * log 2 + unit * ↑(List.map Ev.z xs).sum) ^ 2
      --> h : ∀ x_1 ∈ x :: xs, x_1.Det
      --> ⊢ ↑(List.map Ev.wt (x :: xs)).prod ^ 2 ≤ (List.map p (x :: xs)).prod * (List.map p (List.map Ev.mir (x :: xs))).prod * rexp (↑(x :: xs).length * log 2 + unit * ↑(List.map Ev.z (x :: xs)).sum) ^ 2
      rw [List.forall_mem_cons] at h
      --> h : x.Det ∧ ∀ x ∈ xs, x.Det
      have := mul_le_mul_of_nonneg (d x h.1) (ih h.2) (sq_nonneg _) ((sq_nonneg _).trans (ih h.2))
      --> this : ↑x.wt ^ 2 * ↑(List.map Ev.wt xs).prod ^ 2 ≤ p x * p x.mir * rexp (log 2 + unit * ↑x.z) ^ 2 * ((List.map p xs).prod * (List.map p (List.map Ev.mir xs)).prod * rexp (↑xs.length * log 2 + unit * ↑(List.map Ev.z xs).sum) ^ 2)
      simp only [List.map_cons, List.prod_cons, List.sum_cons, List.length_cons, Nat.cast_mul, Nat.cast_succ, Int.cast_add,
        mul_add, add_mul, exp_add, one_mul] at this ⊢
      --> this : … ≤ p x * p x.mir * (rexp (log 2) * rexp (unit * ↑x.z)) ^ 2 * (… * (rexp (↑xs.length * log 2) * rexp (unit * ↑(List.map Ev.z xs).sum)) ^ 2)
      --> ⊢ (↑x.wt * ↑(List.map Ev.wt xs).prod) ^ 2 ≤ p x * (List.map p xs).prod * (p x.mir * (List.map p (List.map Ev.mir xs)).prod) * (rexp (↑xs.length * log 2) * rexp (log 2) * (rexp (unit * ↑x.z) * rexp (unit * ↑(List.map Ev.z xs).sum))) ^ 2
      linarith
  set E := exp _
  --> ⊢ ∑ xs ∈ S, ↑(List.map Ev.wt xs).prod ≤ E
  simp only [List.map_reverse, List.prod_reverse, id] at F G
  --> F : ∑ x ∈ S, (List.map p x).prod ≤ 1;  G : ∑ x ∈ S, (List.map p (List.map Ev.mir x)).prod ≤ 1
  refine le_of_sq_le_sq ((sum_sq_le_sum_mul_sum_of_sq_le_mul S (fun xs _ => n' xs)
    (fun xs _ => mul_nonneg (n' (xs.map Ev.mir)) (sq_nonneg E)) fun xs m => ?_).trans ?_) (exp_nonneg _)
  swap
  --> ⊢ (∑ i ∈ S, (List.map p i).prod) * ∑ i ∈ S, (List.map p (List.map Ev.mir i)).prod * E ^ 2 ≤ E ^ 2
  · have := sum_nonneg (s := S) fun xs _ => n' xs
    --> this : 0 ≤ ∑ i ∈ S, (List.map p i).prod
    grw [← sum_mul, G, F]; /-> ⊢ 1 * (1 * E ^ 2) ≤ E ^ 2 -/ simp
  --> xs : List Ev;  m : xs ∈ S
  --> ⊢ ↑(List.map Ev.wt xs).prod ^ 2 ≤ (List.map p xs).prod * ((List.map p (List.map Ev.mir xs)).prod * E ^ 2)
  obtain ⟨c, o, ⟨_, e⟩, ⟨_, f⟩, l, rfl⟩ := r xs m
  --> c : List.IsChain Nx xs;  o : ∀ y ∈ xs, y.2.1.Ok;  w✝¹ : Mv;  e : xs.head? = some (Mv.A, s, w✝¹)
  --> w✝ : Mv;  f : xs.getLast? = some (w✝, s.mir, Mv.A);  l : xs.length = N
  --> r : ∀ xs_1 ∈ S, Run s s.mir N (List.map Ev.tri xs).sum xs_1
  obtain ⟨xs, rfl⟩ := List.head?_eq_some_iff.1 e
  --> m : (Mv.A, s, w✝¹) :: xs ∈ S;  c : List.IsChain Nx ((Mv.A, s, w✝¹) :: xs)
  --> o : ∀ y ∈ (Mv.A, s, w✝¹) :: xs, y.2.1.Ok;  e : ((Mv.A, s, w✝¹) :: xs).head? = some (Mv.A, s, w✝¹)
  --> f : ((Mv.A, s, w✝¹) :: xs).getLast? = some (w✝, s.mir, Mv.A);  l : ((Mv.A, s, w✝¹) :: xs).length = N
  --> r : ∀ xs_1 ∈ S, Run s s.mir N (List.map Ev.tri ((Mv.A, s, w✝¹) :: xs)).sum xs_1
  --> ⊢ ↑(List.map Ev.wt ((Mv.A, s, w✝¹) :: xs)).prod ^ 2 ≤ (List.map p ((Mv.A, s, w✝¹) :: xs)).prod * ((List.map p (List.map Ev.mir ((Mv.A, s, w✝¹) :: xs))).prod * E ^ 2)
  rw [← hub_mir] at t
  --> t : s.mir.Hub
  obtain ⟨q, d⟩ := chain_pay c o (by simp [List.getLast?_cons] at f; simp [f]) t (.hub t)
  --> q : Pay (Cf.mir (port (Mv.A, s, w✝¹).1, enc (Mv.A, s, w✝¹).2.1.a (Mv.A, s, w✝¹).2.1.r, enc (Mv.A, s, w✝¹).2.1.a (Mv.A, s, w✝¹).2.1.l)) (Ct.A, s.mir.v, s.mir.w) ((List.map Ev.z ((Mv.A, s, w✝¹) :: xs)).sum - ↑LAM * (List.map Ev.tri ((Mv.A, s, w✝¹) :: xs)).sum)
  --> d : ∀ y ∈ (Mv.A, s, w✝¹) :: xs, y.Det
  rw [← mul_assoc]
  --> ⊢ … ≤ … * … * E ^ 2
  refine (key _ d).trans (mul_le_mul_of_nonneg_left ?_ (mul_nonneg (n' _) (n' _)))
  --> ⊢ rexp (↑((Mv.A, s, w✝¹) :: xs).length * log 2 + unit * ↑(List.map Ev.z ((Mv.A, s, w✝¹) :: xs)).sum) ^ 2 ≤ E ^ 2
  have := unit_pos
  --> this : 0 < unit
  simp only [E, l]; gcongr
  --> ⊢ … ≤ ↑LAM * (List.map Ev.tri ((Mv.A, s, w✝¹) :: xs)).sum + ↑C * (1 + ↑s.v.length + ↑s.w.length)
  have := b _ _ _ q
  --> this : 2 * ((List.map Ev.z ((Mv.A, s, w✝¹) :: xs)).sum - ↑LAM * (List.map Ev.tri ((Mv.A, s, w✝¹) :: xs)).sum) ≤ ↑C * ((Cf.mir (port (Mv.A, s, w✝¹).1, enc (Mv.A, s, w✝¹).2.1.a (Mv.A, s, w✝¹).2.1.r, enc (Mv.A, s, w✝¹).2.1.a (Mv.A, s, w✝¹).2.1.l)).len + Cf.len (Ct.A, s.mir.v, s.mir.w))
  simp only [Cf.len, Cf.mir] at this; /-> this : … ≤ ↑C * (1 + ↑(enc s.a s.l).length + ↑(enc s.a s.r).length + (1 + ↑s.mir.v.length + ↑s.mir.w.length)) -/ linarith

end Up

end

section -- Up.Main



namespace Up

theorem count_le (h : Facts) : ∃ C : ℝ, ∀ n : ℕ, 0 < n → Problem.count (n + 1) ≤ Real.exp ((3 * Real.log 2 + 2 * unit * Numerics.LAM) * n ^ 2 + C * n) := by
  classical
  obtain ⟨C, b⟩ := runs_le h
  --> C : ℕ
  --> b : ∀ (s : St) (N : ℕ) (T : ℤ) (S : Finset (List Ev)), s.Hub → (∀ xs ∈ S, Run s s.mir N T xs) → ∑ xs ∈ S, ↑(List.map Ev.wt xs).prod ≤ Real.exp (↑N * Real.log 2 + unit * ↑(↑Numerics.LAM * T + ↑C * (1 + ↑s.v.length + ↑s.w.length)))
  refine ⟨2 * Real.log 2 + unit * C * 312, fun n h => ?_⟩
  --> n : ℕ;  h : 0 < n
  --> ⊢ ↑(Problem.count (n + 1)) ≤ Real.exp (… + (2 * Real.log 2 + unit * ↑C * 312) * ↑n)
  choose f r m using fun G : {G // Gr n G} => exists_run h G.2
  --> f : { G // Gr n G } → List Ev
  --> r : ∀ (G : { G // Gr n G }), Run (first n) (first n).mir (3 * n ^ 2 + 2 * n) (2 * ↑n ^ 2) (f G)
  --> m : ∀ (G : { G // Gr n G }), ↑G ∈ fam n 0 (f G)
  refine le_trans ?_ ((b _ _ _ (Finset.univ.image f) first_spec.2.1 (Finset.forall_mem_image.2 fun G _ => r G)).trans ?_)
  --> ⊢ ↑(Problem.count (n + 1)) ≤ ∑ xs ∈ Finset.image f Finset.univ, ↑(List.map Ev.wt xs).prod
  · rw [count_eq, ← Nat.cast_sum, Nat.cast_le]
    --> ⊢ Fintype.card { T // Gr n T } ≤ ∑ x ∈ Finset.image f Finset.univ, (List.map Ev.wt x).prod
    grw [← fam_le (n := n) 0, ← Finset.card_biUnion_le]
    --> ⊢ Fintype.card { T // Gr n T } ≤ ((Finset.image f Finset.univ).biUnion (fam n 0)).card
    exact Finset.card_le_card_of_injOn _ (fun G _ => Finset.mem_biUnion.2 ⟨_, Finset.mem_image_of_mem _ (by simp), m G⟩) Subtype.val_injective.injOn
  --> ⊢ Real.exp (↑(3 * n ^ 2 + 2 * n) * Real.log 2 + unit * ↑(↑Numerics.LAM * (2 * ↑n ^ 2) + ↑C * (1 + ↑(first n).v.length + ↑(first n).w.length))) ≤ …
  have : (1 + (first n).v.length + (first n).w.length : ℤ) ≤ 312 * n := by have := (@first_spec n).2.2; /-> this : (first n).v.length + (first n).w.length ≤ 12 * n + 299 -/ omega
  have u := unit_pos
  --> u : 0 < unit
  grw [this]; push_cast; ring_nf; /-> ⊢ Real.exp (↑n * Real.log 2 * 2 + ↑n * unit * ↑C * 312 + ↑n ^ 2 * Real.log 2 * 3 + ↑n ^ 2 * unit * ↑Numerics.LAM * 2) ≤ Real.exp (↑n * Real.log 2 * 2 + ↑n * unit * ↑C * 312 + ↑n ^ 2 * Real.log 2 * 3 + ↑n ^ 2 * unit * ↑Numerics.LAM * 2) -/ rfl

open Filter in
theorem upper (h : Facts) (k : ℕ) (hk : Numerics.LAM ≤ k) {b : ℝ} (hb : (3 + k / 2 ^ 23) * 0.6931471808 ≤ b) : Upper b := by
  obtain ⟨C, c⟩ := count_le h
  --> C : ℝ
  --> c : ∀ (n : ℕ), 0 < n → ↑(Problem.count (n + 1)) ≤ Real.exp ((3 * Real.log 2 + 2 * unit * ↑Numerics.LAM) * ↑n ^ 2 + C * ↑n)
  have b0 : 0 ≤ b := le_trans (by positivity) hb
  replace hb : 3 * Real.log 2 + 2 * unit * Numerics.LAM ≤ b := by grw [unit, Real.log_two_lt_d9, hk]; /-> ⊢ 3 * 0.6931471808 + 2 * (0.6931471808 / 2 ^ 24) * ↑k ≤ b -/ linarith
  have t := (tendsto_const_div_atTop_nhds_zero_nat |C|).const_add b
  --> t : Tendsto (fun x => b + |C| / ↑x) atTop (nhds (b + 0))
  refine (limsup_le_limsup ?_ (isCoboundedUnder_le_of_le _ (x := 0) fun _ => by positivity) t.isBoundedUnder_le).trans (by simp [t.limsup_eq])
  --> ⊢ (fun L => Real.log ↑(Problem.count L) / ↑L ^ 2) ≤ᶠ[atTop] fun x => b + |C| / ↑x
  filter_upwards [eventually_ge_atTop 2] with n h
  --> n : ℕ;  h : 2 ≤ n  ⊢ Real.log ↑(Problem.count n) / ↑n ^ 2 ≤ b + |C| / ↑n
  obtain _ | n := n
  --> h : 2 ≤ 0  ⊢ Real.log ↑(Problem.count 0) / ↑0 ^ 2 ≤ b + |C| / ↑0
  · simp at h
  --> h : 2 ≤ n + 1  ⊢ Real.log ↑(Problem.count (n + 1)) / ↑(n + 1) ^ 2 ≤ b + |C| / ↑(n + 1)
  have := c n (by omega)
  --> this : ↑(Problem.count (n + 1)) ≤ Real.exp ((3 * Real.log 2 + 2 * unit * ↑Numerics.LAM) * ↑n ^ 2 + C * ↑n)
  grw [hb, le_abs_self C, show (n : ℝ) ≤ (n + 1 : ℕ) by simp] at this
  --> this : ↑(Problem.count (n + 1)) ≤ Real.exp (b * ↑(n + 1) ^ 2 + |C| * ↑(n + 1))
  have z : 0 < Problem.count (n + 1) := count_eq n ▸ Fintype.card_pos_iff.2 ⟨⊥, nofun, nofun, nofun, nofun⟩
  grw [this, Real.log_exp]; field_simp; /-> ⊢ b * ↑(n + 1) + |C| ≤ b * ↑(n + 1) + |C| -/ rfl

end Up

theorem main : Facts → Upper (3.28006641) :=
  fun h => Up.upper h _ h.2.2.2.2.2.2.2.2.1.2 (by norm_num)

end
```
